# A two-electron quantum dot in a magnetic field: bounds proved in Lean

## Problem

I want a rigorous lower bound on the ground-state energy of two electrons in a flat, parabolic quantum dot, in a perpendicular magnetic field B. In the semiconductor's effective atomic units, H = ∑ ((-i∇ + A)² + ω²r²)/2 + 1/r₁₂ + g B S/2, where S is the total spin along the field, ω = 0.25, B = 1.2 and g = 0.03. In gallium arsenide, that is a confinement of about 3 meV in a field of about 8 tesla. As the field grows, the ground state climbs in angular momentum, and at first alternates between singlet and triplet. Here it is a triplet with three units of angular momentum, but the bound must hold for every state. The known value, from my own variational calculation, is 1.742406200893.

For this problem, please use a bootstrap of moments, as in Handy and Bessis's eigenvalue moment method or the quantum-mechanical bootstrap of Han, Hartnoll and Kruthoff, and give the tightest bound that it can give.

## Result

The exact value is 1.742406200892979778138089759890914309711007158331852992231110333011703974651761… The proved lower and upper bounds agree to 663401 decimal places. The bounds differ by 8.1e-663403 of the upper one. The known value quoted above is only approximate. The proof may go beyond the method asked for, which alone could give a much weaker bound.

## The claim in Lean 4

```lean
import Mathlib

open MeasureTheory

abbrev Space := EuclideanSpace ℝ (Fin 2)

/-- The frequency of the dot's parabolic potential. -/
noncomputable def frequency : ℝ := 0.25

/-- The strength of the magnetic field, which is perpendicular to the dot. -/
noncomputable def field : ℝ := 1.2

/-- The size of the electrons' g-factor, times their effective mass in electron masses. -/
noncomputable def gFactor : ℝ := 0.03

noncomputable def vectorPotential (r : Space) : Space :=
  !₂[-field * r 1 / 2, field * r 0 / 2]

/-- The potential energy of electrons at `x`. -/
noncomputable def potential {N : ℕ} (x : Fin N → Space) : ℝ :=
  ∑ i, ((∑ j ∈ Finset.Iio i, 1 / ‖x i - x j‖) + frequency ^ 2 * ‖x i‖ ^ 2 / 2)

/-- The density of the kinetic energy, which is `(-i∇ + A)² / 2` for each electron. -/
noncomputable def kinetic {N : ℕ} (ψ : (Fin N → Space) → ℂ) (x : Fin N → Space) : ℝ :=
  ∑ i, ∑ k, ‖-Complex.I * fderiv ℝ ψ x (Pi.single i (EuclideanSpace.single k 1)) +
    vectorPotential (x i) k * ψ x‖ ^ 2 / 2

/-- The energy in the field of `N` spins, of which `up` point along it. -/
noncomputable def zeeman (N up : ℕ) : ℝ :=
  gFactor * field / 2 * ((up : ℝ) - (N : ℝ) / 2)

/-- Every state of `N` electrons, of which the first `up` have spin up, has energy at least `E`. -/
def EnergyAtLeast (N up : ℕ) (E : ℝ) : Prop :=
  ∀ ψ : (Fin N → Space) → ℂ, ContDiff ℝ (⊤ : ℕ∞) ψ → HasCompactSupport ψ →
    (∀ i j : Fin N, i ≠ j → (i.val < up ↔ j.val < up) → ∀ x, ψ (x ∘ Equiv.swap i j) = -ψ x) →
    E * ∫ x, ‖ψ x‖ ^ 2 ≤ ∫ x, (kinetic ψ x + (potential x + zeeman N up) * ‖ψ x‖ ^ 2)

def Claim (bound : ℝ) : Prop :=
  ∀ up ≤ 2, EnergyAtLeast 2 up bound
```

## Numerical facts

These assertions were checked in ball arithmetic. The proof assumes them, as the proposition `Facts` about exact real numbers, with their definitions in the namespace `Numerics`. A body of `...` stands for an array in the certificate.

```python
# Written by solver/run.sh. See solver/README.md.
bits = 16384
freq = real(0.25)
magn = real(1.2)
gfac = real(0.03)
angle = 3
radius = real(680)
den = real(1)
square = real(90336313600)
nroot = 1
nword = 108
len0 = 324
len1 = 323
lead = 1
stride = 436
gA = 40
gB = 26
ngroup = 11
ntile = 3
nseg = 37
width = real(326331506790)
places = 663408
nlong = 1

# ---- Long numbers --------------------------------------------------------------------------
# A long number is sum a(j) / X^j. Its digits a(j) are integers that the balls hold exactly.
WORD = real(2) ** 64
X = real(2) ** (64 * nword)
xi = 1 / X
xi2 = xi ** 2
BIG = 1048576 * X
# The digits of the energy, and of the square root that the recursion contains if nroot = 2.
def lamDigit(j: Nat) -> Real:
    return ((((((((real(143531) if j < 1 else
 real(433500231609404619540403…(2081 characters))) if j < 2 else
 (real(380499158841688740440605…(2081 characters)) if j < 3 else
 (real(664128053866768653670615…(2080 characters)) if j < 4 else
 real(167494045632219786054144…(2081 characters))))) if j < 5 else
 ((real(431301355052581715925259…(2081 characters)) if j < 6 else
 real(216944398400677409373714…(2081 characters))) if j < 7 else
 (real(232280337468088612652666…(2081 characters)) if j < 8 else
 (real(105876483194409236864071…(2081 characters)) if j < 9 else
 real(491953871167200031603399…(2079 characters)))))) if j < 10 else
 (((real(414428236507864666691253…(2081 characters)) if j < 11 else
 real(117087460529239068084576…(2081 characters))) if j < 12 else
 (rea… (the rest is unrolled code or a table)
def rootDigit(j: Nat) -> Real:
    return real(0)
@table(len0 + 3)
def lamc(j: Nat) -> Real:
    return lamDigit(j) if j < len0 else 0
lam = sum(lamc(j) * xi ** j for j in range(len0))

# ---- Moment certificates -------------------------------------------------------------------
# Certificate i is about the sector with angular momentum ang(i). Lengths are in units of rad(i),
# and the moments are those of t = 1 - r. qq(i, n) multiplies the n-th moment recursion.
Om = sqrt(freq ** 2 + magn ** 2 / 4)
def ncert() -> Nat: ...
def nfloat() -> Nat: ...
def nabel() -> Nat: ...
def maxhead() -> Nat: ...
def ang(i: Nat) -> Nat: ...
def slope(i: Nat) -> Nat: ...
def head(i: Nat) -> Nat: ...
def order(i: Nat) -> Nat: ...
def cutoff(i: Nat) -> Nat: ...
def offset(i: Nat) -> Nat: ...
def digits(i: Nat) -> Nat: ...
def rad(i: Nat) -> Real: ...
def least(i: Nat) -> Real: ...
def drift(i: Nat) -> Real: ...
def resm(i: Nat) -> Real: ...
def delm(i: Nat) -> Real: ...
def lamf(i: Nat, f: Nat) -> Real: ...
def qf(n: Nat, f: Nat) -> Real: ...

def aa(i: Nat) -> Real:
    return 2 * real(ang(i)) + 1
@table(ncert())
def oo(i: Nat) -> Real:
    return Om * rad(i) ** 2
@table(ncert())
def ll(i: Nat) -> Real:
    return lam if i < nlong else sum(lamf(i, f) for f in range(nfloat()))
def residual(i: Nat) -> Real:
    return resm(i) / real(10) ** digits(i)
def delta(i: Nat) -> Real:
    return delm(i) / real(10) ** digits(i)
def qq(i: Nat, n: Nat) -> Real:
    return sum(qf(offset(i) + n, f) for f in range(nfloat())) if n < head(i) else 0

# Repeated partial sums, whose signs show that sum qq(i, n) t^n >= least(i) for 0 <= t <= 1.
@table(ncert(), nabel() + 1, maxhead() + 1)
def abel(i: Nat, j: Nat, n: Nat) -> Real:
    return (qq(i, n) - (least(i) if n == 0 else 0)) if j == 0 else (abel(i, j - 1, n) + (0 if n == 0 else abel(i, j, n - 1)))

# A bound on the moment of r^(2j).
def evenMoment(i: Nat, j: Nat) -> Real:
    return prod(2 * real(n) + 1 + aa(i) + slope(i) for n in range(j)) / oo(i) ** j

def slack(i: Nat) -> Real:
    J = order(i) // 4 + 1
    far = (4 / 27) ** (2 * J) * evenMoment(i, 3 * J)
    size = sum(abs(qq(i, n)) for n in range(head(i)))
    gain = least(i) - (size + least(i)) * (evenMoment(i, cutoff(i)) + far) - drift(i) * (1 + far)
    N = real(order(i))
    U = N * ((den if i < nlong else 1) * (oo(i) * N + abs(ll(i))) + 1 + 2 * N + aa(i) + oo(i))
    return delta(i) * rad(i) * gain - U * (1 + far) * residual(i) * (oo(i) * slope(i))

assert 1 <= den
assert all(0 < rad(i) and 0 < delta(i) and 0 <= least(i) and 0 < head(i) and head(i) < order(i)
           and oo(i) / 2 + rad(i) * sqrt(oo(i)) < oo(i) * slope(i)
           and all(0 <= abel(i, j + 1, head(i) - 1) for j in range(nabel()))
           and all(0 <= abel(i, nabel(), n) for n in range(head(i)))
           and 0 < slack(i) for i in range(ncert()))

# What is left of the n-th moment in the combination of recursions.
def column(i: Nat, n: Nat) -> Real:
    x = real(n)
    return ((x + 2) * (x + 1) * qq(i, n + 2) - (x + 1) * (x + aa(i) - oo(i)) * qq(i, n + 1)
            - (2 * oo(i) * x + rad(i) - ll(i)) * qq(i, n) + (0 if n == 0 else (oo(i) * (x - 1) - ll(i)) * qq(i, n - 1)))
assert all(i < nlong or (0 <= drift(i) and sum(abs(column(i, n)) / (real(n) + 1) for n in range(order(i))) <= residual(i))
           for i in range(ncert()))

# ---- Every other sector lies higher --------------------------------------------------------
def nsector() -> Nat: ...
def which(l: Nat) -> Nat: ...
def energy(l: Nat, x: Real) -> Real:
    return 2 * Om + (Om - magn / 2) * l + x - gfac * magn / 2 * (l % 2)
@table(ncert())
def lowest(i: Nat) -> Real:
    return (ll(i) - delta(i)) / rad(i) ** 2
best = energy(ang(0), lowest(0))
assert 0 < ncert()
assert all(l == ang(0) or (which(l) < ncert() and l <= ang(which(l)) and best <= energy(l, lowest(which(l))))
           for l in range(nsector()))
assert best <= 2 * Om + (Om - magn / 2) * nsector() - gfac * magn / 2

# ---- The long certificate, number 0 --------------------------------------------------------
# Its multipliers are e(n) / (n! den^n), with e(n+2) = cA e(n+1) + cB e(n) + cC e(n-1) up to rounding.
assert ang(0) == angle and rad(0) == radius and delta(0) <= width / real(10) ** places and order(0) == stride * (nseg * (gA * ntile))
theta = sqrt(square)
alpha = 2 * real(angle) + 1
deg = gA * ngroup
half = (deg + 1) // 2
nblock = nseg * (gA * ntile)
@table(deg * stride)
def cA(n: Nat) -> Real:
    return den * (n + alpha) - theta
@table(deg * stride)
def cB(n: Nat) -> Real:
    return den * (2 * theta * n + den * radius)
@table(deg * stride)
def cC(n: Nat) -> Real:
    return den ** 2 * n * theta * (real(n) - 1)

# Carries. The proof uses only that the results of frac and low are small.
def word(h: Nat, x: Real, a: Nat) -> Nat:
    return a if h == 0 else word(h // 2, x, a if x < real(a + h) else a + h)
def chop(x: Real) -> Real:
    return x - word(9223372036854775808, x, 0)
def peel(n: Nat, x: Real) -> Real:
    return x if n == 0 else peel(n - 1, chop(x * WORD))
def small(x: Real) -> Real:
    return x if abs(x) <= 2 else 0
@table(nword + 40)
def wordPower(w: Nat) -> Real:
    return WORD ** w
def wordCount(n: Nat, x: Real) -> Nat:
    return 1 if n == 0 else (wordCount(n - 1, x) if x < wordPower(n) else n + 1)
def frac(x: Real) -> Real:
    n = wordCount(40, 2 * abs(x))
    return small(peel(n, x / wordPower(n) + 0.5))
def low(f: Real, g: Real) -> Real:
    y = peel(nword, f)
    z = 2 * (y + g)
    return small(y - (0 if z < 1 else 1 if z < 3 else 2))
def glue(j: Nat, h: Nat, c0: Real, c1: Real, c2: Real, c3: Real, f0: Real, f1: Real, g1: Real, g2: Real) -> Real:
    return ((c0 - f0) + (0 if j + h < 1 else (c1 if j == 0 else f1) * X - g1)
            + (0 if j + h < 2 else ((c2 + (0 if h < 3 else c3 * X)) * X if j == 0 else g2) * X))

# falling(4 l, t, .) has the digits of theta^t lam (lam - 1) ... (lam - l + 1).
@table(4 * half, nroot, len0 + 3)
def falling(s: Nat, t: Nat, j: Nat) -> Real:
    return ((((real(1) if j == 0 else 0) if t == 0 else rootDigit(j)) if j < len0 else 0) if s == 0 else
            (sum(falling(s - 1, t, l) * lamc(j - l) for l in range(j + 1)) - (s // 4) * falling(s - 1, t, j)) * xi2 if s % 4 == 1 else
            frac(falling(s - 1, t, j)) if s % 4 == 2 else
            low(falling(s - 1, t, j), falling(s - 1, t, min(j + 1, len0 + 2))) if s % 4 == 3 else
            glue(j, 2, falling(s - 3, t, j + 2), falling(s - 3, t, j + 2 - 1), falling(s - 3, t, j + 2 - 2), falling(s - 3, t, j + 2 - 3),
                 falling(s - 2, t, j + 2), falling(s - 2, t, j + 2 - 1), falling(s - 1, t, j + 2 - 1), falling(s - 1, t, j + 2 - 2))
            if j < len0 else 0)
@table(half + 1)
def fallingError(l: Nat) -> Real:
    return X * xi ** len0 if l == 0 else (fallingError(l - 1) * abs(lam - (l - 1)) + BIG * BIG * xi ** (len0 + 2) + 4 * X * xi ** len0)
assert sum(abs(lamc(j)) for j in range(len0)) <= BIG
assert all(sum(abs(falling(4 * l, t, j)) for j in range(len0)) <= BIG for l in range(half) for t in range(nroot))

# The matrix of the k-th block of `stride` steps is a polynomial in k and in the energy.
# We find it from its values at whole numbers, by Newton's formula.
def unit(i: Nat, j: Nat) -> Real:
    return 1 if i == j else 0
def walk(t: Nat, n: Nat, r: Nat, u: Real, v: Real, x: Real, y: Real, z: Real) -> Real:
    return (x if r == 0 else y if r == 1 else z) if t == 0 else walk(t - 1, n + 1, r, u, v, y, z, cA(n) * z + (cB(n) - u) * y + (n * v - cC(n)) * x)
# The same for x + theta xx, and so on.
@table(deg * stride * (nroot - 1))
def dA(n: Nat) -> Real:
    return den * (n + alpha)
@table(deg * stride * (nroot - 1))
def dB(n: Nat) -> Real:
    return den * 2 * n
@table(deg * stride * (nroot - 1))
def dC(n: Nat) -> Real:
    return den ** 2 * n * (real(n) - 1)
def walk2(t: Nat, n: Nat, w: Nat, r: Nat, u: Real, v: Real, x: Real, y: Real, z: Real, xx: Real, yy: Real, zz: Real) -> Real:
    return ((x if r == 0 else y if r == 1 else z) if w == 0 else (xx if r == 0 else yy if r == 1 else zz)) if t == 0 else walk2(
        t - 1, n + 1, w, r, u, v, y, z, dA(n) * z + u * y + n * v * x + square * (dB(n) * yy - zz - dC(n) * xx),
        yy, zz, dA(n) * zz + u * yy + n * v * xx + (dB(n) * y - z - dC(n) * x))
# Small numbers are cheaper, so each block is walked in eight pieces.
def start(a: Nat) -> Nat:
    return stride * a // 8
@table(half, deg, 8, nroot, 3, 3)
def piece(l: Nat, k: Nat, a: Nat, t: Nat, r: Nat, c: Nat) -> Real:
    return ((walk(start(a + 1) - start(a), stride * k + start(a), r, den ** 2 * l, den ** 3 * l, unit(c, 0), unit(c, 1), unit(c, 2)) if nroot == 1 else
             walk2(start(a + 1) - start(a), stride * k + start(a), t, r, den ** 2 * (radius - l), den ** 3 * l, unit(c, 0), unit(c, 1), unit(c, 2), 0, 0, 0))
            if k + 2 * l < deg else 0)
def act(l: Nat, k: Nat, a: Nat, t: Nat, r: Nat, x: Real, y: Real, z: Real) -> Real:
    return piece(l, k, a, t, r, 0) * x + piece(l, k, a, t, r, 1) * y + piece(l, k, a, t, r, 2) * z if t < nroot else 0
def mix(l: Nat, k: Nat, a: Nat, r: Nat, w: Real, x: Real, y: Real, z: Real, xx: Real, yy: Real, zz: Real) -> Real:
    return act(l, k, a, 0, r, x, y, z) + w * act(l, k, a, 1, r, xx, yy, zz)
def hop(n: Nat, l: Nat, k: Nat, a: Nat, t: Nat, r: Nat, x: Real, y: Real, z: Real, xx: Real, yy: Real, zz: Real) -> Real:
    return ((x if r == 0 else y if r == 1 else z) if t == 0 else (xx if r == 0 else yy if r == 1 else zz)) if n == 0 else hop(n - 1, l, k, a + 1, t, r,
        mix(l, k, a, 0, square, x, y, z, xx, yy, zz), mix(l, k, a, 1, square, x, y, z, xx, yy, zz), mix(l, k, a, 2, square, x, y, z, xx, yy, zz),
        mix(l, k, a, 0, 1, xx, yy, zz, x, y, z), mix(l, k, a, 1, 1, xx, yy, zz, x, y, z), mix(l, k, a, 2, 1, xx, yy, zz, x, y, z))
@table(nroot, 3, 3, half, deg)
def sample(t: Nat, r: Nat, c: Nat, l: Nat, k: Nat) -> Real:
    return hop(8, l, k, 0, t, r, unit(c, 0), unit(c, 1), unit(c, 2), 0, 0, 0) if k + 2 * l < deg else 0
@table(deg, deg)
def signed(i: Nat, k: Nat) -> Real:
    return (-1) ** (i - k) * choose(i, k)
@table(nroot, 3, 3, half, deg)
def diff(t: Nat, r: Nat, c: Nat, l: Nat, i: Nat) -> Real:
    return sum(signed(i, k) * sample(t, r, c, l, k) for k in range(i + 1)) if i + 2 * l < deg else 0
def rising(n: Nat, l: Nat) -> Real:
    return prod(real(n + j + 1) for j in range(l))
@table(deg + 1)
def fact(n: Nat) -> Real:
    return rising(0, n)
@table(nroot, 3, 3, deg, half)
def newton(t: Nat, r: Nat, c: Nat, i: Nat, j: Nat) -> Real:
    return sum(signed(j, l) * diff(t, r, c, l, i) for l in range(j + 1)) / fact(j) if i + 2 * j < deg else 0

# The digits of its coefficients in the basis choose(k, i), at our energy.
# Winograd's trick halves the multiplications in sum newton(t, r, c, i, l) * falling(4 l, t, j).
@table(nroot, len0, half // 2)
def fallingPair(t: Nat, j: Nat, l: Nat) -> Real:
    return falling(4 * (2 * l), t, j) * falling(4 * (2 * l + 1), t, j)
@table(nroot, len0, half // 2 + 1)
def fallingPairs(t: Nat, j: Nat, n: Nat) -> Real:
    return sum(fallingPair(t, j, l) for l in range(n))
@table(nroot, 3, 3, deg)
def newtonPairs(t: Nat, r: Nat, c: Nat, i: Nat) -> Real:
    return sum(newton(t, r, c, i, 2 * l) * newton(t, r, c, i, 2 * l + 1) for l in range((deg + 3 - i) // 4))
@table(3, 3, deg, len0)
def coefC(r: Nat, c: Nat, i: Nat, j: Nat) -> Real:
    return sum(sum((newton(t, r, c, i, 2 * l) + falling(4 * (2 * l + 1), t, j)) * (newton(t, r, c, i, 2 * l + 1) + falling(4 * (2 * l), t, j))
                   for l in range((deg + 3 - i) // 4)) - newtonPairs(t, r, c, i) - fallingPairs(t, j, (deg + 3 - i) // 4) for t in range(nroot)) * xi2
@table(3, 3, deg, len0)
def coefT(r: Nat, c: Nat, i: Nat, j: Nat) -> Real:
    return coefC(r, c, i, j) - frac(coefC(r, c, i, j))
def coefF(r: Nat, c: Nat, i: Nat, j: Nat) -> Real:
    return coefC(r, c, i, j) - coefT(r, c, i, j)
@table(3, 3, deg, len0 - 1)
def coefG(r: Nat, c: Nat, i: Nat, j: Nat) -> Real:
    return low(coefF(r, c, i, j), coefF(r, c, i, j + 1))
def coef(r: Nat, c: Nat, i: Nat, j: Nat) -> Real:
    return glue(j, lead, coefC(r, c, i, j + lead), coefC(r, c, i, j + lead - 1), coefC(r, c, i, j + lead - 2), coefC(r, c, i, j + lead - 3),
                coefF(r, c, i, j + lead), coefF(r, c, i, j + lead - 1), coefG(r, c, i, j + lead - 1), coefG(r, c, i, j + lead - 2))
coefError = 8 * X ** 3 * xi ** len0
assert all(sum(abs(coef(r, c, i, j)) for j in range(len1)) <= BIG and
           sum(abs(newton(t, r, c, i, l)) * fallingError(l) for t in range(nroot) for l in range((deg + 1 - i) // 2))
           + X ** 2 * xi ** lead * (4 * X * xi ** len1) <= coefError for i in range(deg) for r in range(3) for c in range(3))

# Toom's method multiplies a g by g Toeplitz matrix and a vector with 2 g - 1 products.
def toomAf(p: Nat, u: Nat, f: Nat) -> Real: ...
def toomBf(p: Nat, u: Nat, f: Nat) -> Real: ...
# Its points are 0, -1, 1, -2, 2, ..., so even and odd parts serve two points each.
def point(p: Nat) -> Real:
    return (-1) ** p * ((p + 1) // 2)
def pm(s: Nat, x: Real, y: Real) -> Real:
    return x + y if s % 2 == 0 else x - y
def both(q: Nat, s: Nat, x: Real, y: Real) -> Real:
    return x if q == 0 else pm(s, x, y)
pA = 2 * gA - 1
pB = 2 * gB - 1
denA = rising(0, pA - 1)
denB = rising(0, pB - 1)
@table(pA, pA)
def powA(u: Nat, p: Nat) -> Real:
    return point(p) ** u
@table(pB, pB)
def powB(u: Nat, p: Nat) -> Real:
    return point(p) ** u
@table(pA, pA)
def invA(p: Nat, u: Nat) -> Real:
    return sum(toomAf(p, u, f) for f in range(12))
@table(pB, pB)
def invB(p: Nat, u: Nat) -> Real:
    return ((-1) ** p) ** u * sum(toomBf(2 * ((p + 1) // 2), u, f) for f in range(12))
assert all(sum(powA(u, p) * invA(p, w) for p in range(pA)) == (denA if u == w else 0) for u in range(pA) for w in range(pA))
assert all(sum(powB(u, p) * invB(p, w) for p in range(pB)) == (denB if u == w else 0) for u in range(pB) for w in range(pB))

# A tile of Pascal's triangle is a Toeplitz matrix between two diagonal ones.
@table(3, 3, len1, deg)
def coefS(r: Nat, c: Nat, j: Nat, i: Nat) -> Real:
    return coef(r, c, i, j) * rising(i, gA - 1 - i % gA)
@table(3, 3, len1, pA, ngroup)
def coefH(r: Nat, c: Nat, j: Nat, p: Nat, B: Nat) -> Real:
    return sum(powA(gA - 1 - b, p) * coefS(r, c, j, gA * B + b) for b in range(gA))
@table(nseg * ntile, ngroup, pA)
def pascal(A: Nat, B: Nat, u: Nat) -> Real:
    return 0 if gA * A + u < gA * B + (gA - 1) else rising(gA * A + u - (gA * B + (gA - 1)), gA * B + (gA - 1) + (pA - 1 - u)) / fact(gA * B + (gA - 1))
@table(nseg * ntile, pA, ngroup)
def pascalH(A: Nat, p: Nat, B: Nat) -> Real:
    return sum(invA(p, u) * pascal(A, B, u) for u in range(pA))
@table(nblock)
def pascalD(k: Nat) -> Real:
    return denA * rising(k, pA - 1 - k % gA)

# Before block k, the state is X^expo(k) times three long numbers of keep(k) digits.
def expo(k: Nat) -> Nat: ...
def keep(k: Nat) -> Nat: ...
def shift(k: Nat) -> Nat: ...
def need(k: Nat) -> Nat: ...
def most(A: Nat) -> Nat: ...
def place(s: Nat) -> Nat: ...
def words(i: Nat) -> Nat: ...
def saved(s: Nat, r: Nat, j: Nat) -> Real:
    return sum(words((place(s) + 3 * j + r) * nword + w) * wordPower(w) for w in range(nword)) - X / 2
@table(nblock + 1)
def norm(k: Nat) -> Real:
    return factorial(stride * k) * den ** (stride * k)

# How far the multipliers in a block are from qq(0, .).
def watch(t: Nat, n: Nat, x: Real, y: Real, z: Real) -> Real:
    return 0 if t == 0 else abs(y - qq(0, n)) + watch(t - 1, n + 1, y / ((n + 1) * den), z / ((n + 1) * den),
        (den * (n + alpha) * z + den * den * radius * y + theta * (den * 2 * n * y - z - den * den * n * (real(n) - 1) * x)
         + lam * (den * den * (den * n * x - y))) / ((n + 1) * den))
def gauge(r: Nat, j: Nat, x: Real) -> Real:
    return x * xi ** j if r < 3 else abs(x)
def penalty(k: Nat, x: Real, y: Real, z: Real, a: Real, b: Real, c: Real) -> Real:
    w = X ** expo(k) / norm(k)
    return watch(stride, stride * k, w * x, w * y, w * z) if a <= BIG and b <= BIG and c <= BIG else 1
def at(C: Nat, u: Nat) -> Nat:
    return gB * C + u - (gB - 1)
def inside(k: Nat, C: Nat, u: Nat) -> Nat:
    return 1 if gB - 1 <= gB * C + u and at(C, u) < keep(k) else 0
denC = denB * X ** 2
def groups(k: Nat) -> Nat:
    return (need(k) + gB - 1) // gB

# A segment goes from one saved state to the next. The language has no local recursion, so its blocks are written out.
def segment(s: Nat) -> Real:
    @table(3, 3, most(s * ntile), pA, ntile)
    def PH(r: Nat, c: Nat, j: Nat, p: Nat, A: Nat) -> Real:
        return sum(coefH(r, c, j, p, B) * pascalH(s * ntile + A, p, B) for B in range(ngroup)) if j < most(s * ntile + A) else 0
    @table(3, 3, most(s * ntile) + gB, gA * ntile)
    def EE(r: Nat, c: Nat, j: Nat, t: Nat) -> Real:
        return sum(powA(t % gA, 2 * q) * both(q, t % gA, PH(r, c, j, 2 * q, t // gA), PH(r, c, j, 2 * q - 1, t // gA)) for q in range(gA)) / pascalD(s * (gA * ntile) + t) if j < need(s * (gA * ntile) + t) else 0
    @table(gA * ntile, 3, 3, (most(s * ntile) + gB - 1) // gB, 2, gB)
    def EH(t: Nat, r: Nat, c: Nat, B: Nat, e: Nat, q: Nat) -> Real:
        return sum(powB(2 * i + e, 2 * q) * EE(r, c, gB * B + (gB - 1 - (2 * i + e)), t) for i in range((gB + 1 - e) // 2))
    k = s * (gA * ntile)
    @table(3, keep(k))
    def v0(r: Nat, j: Nat) -> Real:
        return saved(s, r, j)
    @table(3, groups(k + 0), 2, gB)
    def H0(c: Nat, C: Nat, e: Nat, q: Nat) -> Real:
        return sum(invB(2 * q, 2 * i + e) * v0(c, at(C, 2 * i + e)) if inside(k + 0, C, 2 * i + e) == 1 else 0 for i in range((pB + 1 - e) // 2))
    @table(3, pB, groups(k + 0))
    def P0(r: Nat, p: Nat, A: Nat) -> Real:
        return sum(pm(p, EH(0, r, i % 3, i // 3, 0, (p + 1) // 2), EH(0, r, i % 3, i // 3, 1, (p + 1) // 2))
                   * pm(p, H0(i % 3, A - i // 3, 0, (p + 1) // 2), H0(i % 3, A - i // 3, 1, (p + 1) // 2)) for i in range(3 * (A + 1)))
    @table(3, need(k + 0))
    def C0(r: Nat, j: Nat) -> Real:
        return sum(powB(j % gB, 2 * q) * both(q, j % gB, P0(r, 2 * q, j // gB), P0(r, 2 * q - 1, j // gB)) for q in range(gB)) / denC
    @table(3, need(k + 0))
    def F0(r: Nat, j: Nat) -> Real:
        return frac(C0(r, j))
    @table(3, need(k + 0) - 1)
    def G0(r: Nat, j: Nat) -> Real:
        return low(F0(r, j), F0(r, j + 1))
    @table(3, keep(k + 1))
    def v1(r: Nat, j: Nat) -> Real:
        h = shift(k + 0)
        i = j + h
        return glue(j, h, C0(r, i), C0(r, i - 1), C0(r, i - 2), C0(r, i - 3), F0(r, i), F0(r, i - 1), G0(r, i - 1), G0(r, i - 2))
    @table(3, groups(k + 1), 2, gB)
    def H1(c: Nat, C: Nat, e: Nat, q: Nat) -> Real:
        return sum(invB(2 * q, 2 * i + e) * v1(c, at(C, 2 * i + e)) if inside(k + 1, C, 2 * i + e) == 1 else 0 for i in range((pB + 1 - e) // 2))
    @table(3, pB, groups(k + 1))
    def P1(r: Nat, p: Nat, A: Nat) -> Real:
        return sum(pm(p, EH(1, r, i % 3, i // 3, 0, (p + 1) // 2), EH(1, r, i % 3, i // 3, 1, (p + 1) // 2))
                   * pm(p, H1(i % 3, A - i // 3, 0, (p + 1) // 2), H1(i % 3, A - i // 3, 1, (p + 1) // 2)) for i in range(3 * (A + 1)))
    @table(3, need(k + 1))
    def C1(r: Nat, j: Nat) -> Real:
        return sum(powB(j % gB, 2 * q) * both(q, j % gB, P1(r, 2 * q, j // gB), P1(r, 2 * q - 1, j // gB)) for q in range(gB)) / denC
    @table(3, need(k + 1))
    def F1(r: Nat, j: Nat) -> Real:
        return frac(C1(r, j))
    @table(3, need(k + 1) - 1)
    def G1(r: Nat, j: Nat) -> Real:
        return low(F1(r, j), F1(r, j + 1))
    @table(3, keep(k + 2))
    def v2(r: Nat, j: Nat) -> Real:
        h = shift(k + 1)
        i = j + h
        return glue(j, h, C1(r, i), C1(r, i - 1), C1(r, i - 2), C1(r, i - 3), F1(r, i), F1(r, i - 1), G1(r, i - 1), G1(r, i - 2))
    @table(3, groups(k + 2), 2, gB)
    def H2(c: Nat, C: Nat, e: Nat, q: Nat) -> Real:
        return sum(invB(2 * q, 2 * i + e) * v2(c, at(C, 2 * i + e)) if inside(k + 2, C, 2 * i + e) == 1 else 0 for i in range((pB + 1 - e) // 2))
    @table(3, pB, groups(k + 2))
    def P2(r: Nat, p: Nat, A: Nat) -> Real:
        return sum(pm(p, EH(2, r, i % 3, i // 3, 0, (p + 1) // 2), EH(2, r, i % 3, i // 3, 1, (p + 1) // 2))
                   * pm(p, H2(i % 3, A - i // 3, 0, (p + 1) // 2), H2(i % 3, A - i // 3, 1, (p + 1) // 2)) for i in range(3 * (A + 1)))
    @table(3, need(k + 2))
    def C2(r: Nat, j: Nat) -> Real:
        return sum(powB(j % gB, 2 * q) * both(q, j % gB, P2(r, 2 * q, j // gB), P2(r, 2 * q - 1, j // gB)) for q in range(gB)) / denC
    @table(3, need(k + 2))
    def F2(r: Nat, j: Nat) -> Real:
        return frac(C2(r, j))
    @table(3, need(k + 2) - 1)
    def G2(r: Nat, j: Nat) -> Real:
        return low(F2(r, j), F2(r, j + 1))
    @table(3, keep(k + 3))
    def v3(r: Nat, j: Nat) -> Real:
        h = shift(k + 2)
        i = j + h
        return glue(j, h, C2(r, i), C2(r, i - 1), C2(r, i - 2), C2(r, i - 3), F2(r, i), F2(r, i - 1), G2(r, i - 1), G2(r, i - 2))
    @table(3, groups(k + 3), 2, gB)
    def H3(c: Nat, C: Nat, e: Nat, q: Nat) -> Real:
        return sum(invB(2 * q, 2 * i + e) * v3(c, at(C, 2 * i + e)) if inside(k + 3, C, 2 * i + e) == 1 else 0 for i in range((pB + 1 - e) // 2))
    … (2453 more lines like those above)
        return glue(j, h, C119(r, i), C119(r, i - 1), C119(r, i - 2), C119(r, i - 3), F119(r, i), F119(r, i - 1), G119(r, i - 1), G119(r, i - 2))

    def vv(t: Nat, r: Nat, j: Nat) -> Real:
        return ((((((v0(r, j) if t < 1 else
 (v1(r, j) if t < 2 else
 v2(r, j))) if t < 3 else
 ((v3(r, j) if t < 4 else
 v4(r, j)) if t < 5 else
 (v5(r, j) if t < 6 else
 v6(r, j)))) if t < 7 else
 (((v7(r, j) if t < 8 else
 v8(r, j)) if t < 9 else
 (v9(r, j) if t < 10 else
 v10(r, j))) if t < 11 else
 ((v11(r, j) if t < 12 else
 v12(r, j)) if t < 13 else
 (v13(r, j) if t < 14 else
 v14(r, j))))) if t < 15 else
 (((v15(r, j) if t < 16 else
 (v16(r, j) if t < 17 else
 v17(r, j))) if t < 18 else
 ((v18(r, j) if t < 19 else
 v19(r, j)) if t < 20 else
 (v20(r, j) if t < 21 else
 v21(r, j)))) if t < 22 else
 (((v22(r, j) if t < 23 else
 v23(r, j)) if t < 24 else
 (v24(r, j) if t < 25 else
 v25(r, j))) if t < 26 else
 ((v26(r, j) if t < 27 else
 v27(r, j)) if t < 28 else
 (v28(r, j) if t < 29 else
 v29(r, j)))))) if t < 30 else
 ((((v30(r, j) if t < 31 else
 (v31(r, j) if t < 32 else
 v32(r, j))) if t < 33 else
 ((v33(r, j) if t < 34 else
 v34(r, j)) if t < 35 else
 (v35(r, j) if t < 36 else
 v36(r, j)))) if t < 37 else
 (((v37(r, j) if t < 38 else
 v38(r, j)) if t < 39 else
 (v39(r, j) if t < 40 else
 v40(r, j))) if t < 41 else
 ((v41(r, j) if t < 42 else
 v42(r, j)) if t < 43 else
 (v43(r, j) if t < 44 else
 v44(r, j))))) if t < 45 else
 (((v45(r, j) if t < 46 else
 (v46(r, j) if t < 47 else
 v47(r, j))) if t < 48 else
 ((v48(r, j) if t < 49 else
 v49(r, j)) if t < 50 else
 (v50(r, j) if t < 51 else
 v51(r, j)))) if t < 52 else
 (((v52(r, j) if t < 53 else
 v53(r, j)) if t < 54 else
 (v54(r, j) if t < 55 else
 v55(r, j))) if t < 56 else
 ((v56(r, j) if t < 57 else
 v57(r, j)) if t < 58 else
 (v58(r, j) if t < 59 else
 v59(r, j))))))) if t < 60 else
 (((((v60(r, j) if t < 61 else
 (v61(r, j) if t < 62 else
 v62(r, j))) if t < 63 else
 ((v63(r, j) if t < 64 else
 v64(r, j)) if t < 65 else
 (v65(r, j) if t < 66 else
 v66(r, j)))) if t < 67 else
 (((v67(r, j) if t < 68 else
 v68(r, j)) if t < 69 else
 (v69(r, j) if t < 70 else
 v70(r, j))) if t < 71 else
 ((v71(r, j) if t < 72 else
 v72(r, j)) if t < 73 else
 (v73(r, j) if t < 74 else
 v74(r, j))))) if t < 75 else
 (((v75(r, j) if t < 76 else
 (v76(r, j) if t < 77 else
 v77(r, j))) if t < 78 else
 ((v78(r, j) if t < 79 else
 v79(r, j)) if t < 80 else
 (v80(r, j) if t < 81 else
 v81(r, j)))) if t < 82 else
 (((v82(r, j) if t < 83 else
 v83(r, j)) if t < 84 else
 (v84(r, j) if t < 85 else
 v85(r, j))) if t < 86 else
 ((v86(r, j) if t < 87 else
 v87(r, j)) if t < 88 else
 (v88(r, j) if t < 89 else
 v89(r, j)))))) if t < 90 else
 ((((v90(r, j) if t < 91 else
 (v91(r, j) if t < 92 else
 v92(r, j))) if t < 93 else
 ((v93(r, j) if t < 94 else
 v94(r, j)) if t < 95 else
 (v95(r, j) if t < 96 else
 v96(r, j)))) if t < 97 else
 (((v97(r, j) if t < 98 else
 v98(r, j)) if t < 99 else
 (v99(r, j) if t < 100 else
 v100(r, j))) if t < 101 else
 ((v101(r, j) if t < 102 else
 v102(r, j)) if t < 103 else
 (v103(r, j) if t < 104 else
 v104(r, j))))) if t < 105 else
 ((((v105(r, j) if t < 106 else
 v106(r, j)) if t < 107 else
 (v107(r, j) if t < 108 else
 v108(r, j))) if t < 109 else
 ((v109(r, j) if t < 110 else
 v110(r, j)) if t < 111 else
 (v111(r, j) if t < 112 else
 v112(r, j)))) if t < 113 else
 (((v113(r, j) if t < 114 else
 v114(r, j)) if t < 115 else
 (v115(r, j) if t < 116 else
 v116(r, j))) if t < 117 else
 ((v117(r, j) if t < 118 else
 v118(r, j)) if t < 119 else
 (v119(r, j) if t < 120 else
 v120(r, j))))))))
    @table(gA * ntile, 6)
    def NN(t: Nat, r: Nat) -> Real:
        return sum(gauge(r, j, vv(t, r % 3, j)) for j in range(keep(k + t)))
    return (sum(penalty(k + t, NN(t, 0), NN(t, 1), NN(t, 2), NN(t, 3), NN(t, 4), NN(t, 5)) for t in range(gA * ntile))
            + (0 if sum(abs(sum((vv(gA * ntile, r, j) - saved(s + 1, r, j)) * xi ** j for j in range(keep(k + gA * ntile)))) for r in range(3)) == 0 else real(1)))

def blockError(k: Nat) -> Real:
    W = sum(choose(k, i) for i in range(deg))
    return X ** expo(k + 1) * (4 * X * xi ** keep(k + 1)) + 3 * (X ** expo(k) * W * BIG * (X ** 2 * xi ** lead * BIG * xi ** need(k) + coefError))
assert (0 < gA and 0 < gB and stride + 3 <= deg and len1 + lead == len0 and lead <= 3 and 2 <= len1
        and (nroot == 1 or nroot == 2) and 0 < nseg and drift(0) / nseg < 1)
assert all(need(k) == keep(k + 1) + shift(k) and shift(k) <= 3 and 2 <= keep(k + 1) and need(k) <= most(k // gA) and need(k) <= len1
           and expo(k + 1) + shift(k) + lead == expo(k) + 4 for k in range(nblock))
assert (sum(3 * blockError(k) / norm(k + 1) for k in range(nblock))
        + sum(abs(X ** expo(nblock) * sum(saved(nseg, r, j) * xi ** j for j in range(keep(nblock)))) for r in range(3)) / norm(nblock)) <= residual(0)
assert all(segment(s) <= drift(0) / nseg for s in range(nseg))
```

The certificate's arrays, by value or by size: ncert = 5; nfloat = 4; nabel = 1; nsector = 10; maxhead = 1205; ang = [3, 9, 5, 2, 1]; slope = [2, 2, 2, 2, 2]; head = [1205, 34, 33, 34, 36]; order = [1935840, 35, 34, 35, 37]; cutoff = [252, 13, 12, 11, 10]; offset = [0, 1205, 1239, 1272, 1306, 1342]; digits = [663396, 3, 2, 2, 3]; rad = [680.0, 8.682381629943848, 7.6056647300720215, 6.680903911590576, 6.395435333251953]; least = [0.03907775018093805, 0.37999915943469886, 0.33658868603805125, 0.2502954257445922, 0.182778026171747]; drift = [0.0007815550036187611, 0.0, 0.0, 0.0, 0.0]; which = [4, 4, 3, 0, 2, 2, 1, 1, 1, 1]; resm = [1.2538645574740677e-23, 1.4479488824869817e-06, 3.9536025821609827e-07, 3.087404250496657e-07, 8.33711986919921e-07]; delm = [0.3263282435061706, 2.891431714033542, 0.5702819656700585, 0.43408256703220693, 1.577676436922754]; lamf: 5 × 4; qf: 1342 × 4; expo: 4441; keep: 4441; shift: 4440; need: 4440; most: 111; place: 39; words: 2342196; toomAf: 79 × 79 × 12; toomBf: 51 × 51 × 12.

## Proof

Comments that start with `-->` or `/->` are Lean's own output: what is new in the first goal and its hypotheses before the next tactic, apart from very long entries. In them, … is a subterm that hasn't changed since that goal or hypothesis was last shown.

```lean
/-! ## Each sector has a positive ground state, whose moments satisfy the bootstrap's constraints -/
namespace Dot
section Radial
open Set Filter Topology MeasureTheory

/-- The regular solution of the radial equation in the sector with angular momentum `l`. -/
structure Sol (l : ℕ) (O Z lam : ℝ) (f : ℝ → ℝ) : Prop where
  smooth : ContDiff ℝ (⊤ : ℕ∞) f
  zero : f 0 = 1
  ode : ∀ r, r * deriv (deriv f) r + (2 * l + 1 - O * r ^ 2) * deriv f r + (lam * r - Z) * f r = 0

def Pos (l : ℕ) (O Z lam : ℝ) : Prop :=
  ∃ f, Sol l O Z lam f ∧ ∀ r, 0 ≤ r → 0 < f r ∧ 0 ≤ deriv f r

def Node (l : ℕ) (O Z lam : ℝ) : Prop := ∃ f, Sol l O Z lam f ∧ ∃ z, 0 < z ∧ f z = 0

open Polynomial in
/-- The constraints of the eigenvalue moment method on the moments `L (X ^ n)` at the energy `lam`.
`pos` is Stieltjes positivity, which says that the Hankel matrices are positive semidefinite. -/
structure Bootstrap (a O Z lam k : ℝ) (L : ℝ[X] →ₗ[ℝ] ℝ) : Prop where
  pos : ∀ p : ℝ[X], (∀ r, 0 ≤ r → 0 ≤ p.eval r) → 0 ≤ L p
  nonzero : 0 < L X
  recur : ∀ p : ℝ[X], L (-(X * derivative (derivative p)) - (C a - C O * X ^ 2) * derivative p
    + (C Z - C lam * X) * p) = 0
  growth : ∀ n : ℕ, O * L (X ^ (n + 2)) ≤ (n + a + k) * L (X ^ n)

def Entire (c : ℕ → ℝ) : Prop := ∀ ρ : ℝ, 0 ≤ ρ → Summable fun n => |c n| * ρ ^ n
noncomputable def ser (c : ℕ → ℝ) (r : ℝ) : ℝ := ∑' n, c n * r ^ n
def der (c : ℕ → ℝ) (n : ℕ) : ℝ := (n + 1) * c (n + 1)

lemma Entire.hasSum {c} (h : Entire c) (r : ℝ) : HasSum (fun n => c n * r ^ n) (ser c r) :=
  (Summable.of_norm_bounded (h |r| (abs_nonneg r)) (fun n => by simp)).hasSum

lemma Entire.toDer {c} (h : Entire c) : Entire (der c) := by
  intro ρ hρ
  --> ρ : ℝ;  hρ : 0 ≤ ρ  ⊢ Summable fun n => |der c n| * ρ ^ n
  refine ((summable_nat_add_iff 1).2 (h (2 * (ρ + 1)) (by positivity))).of_nonneg_of_le
    (fun n => by positivity) fun n => ?_
  --> n : ℕ  ⊢ |der c n| * ρ ^ n ≤ |c (n + 1)| * (2 * (ρ + 1)) ^ (n + 1)
  have h1 : (n + 1 : ℝ) ≤ 2 ^ (n + 1) := by exact_mod_cast Nat.lt_two_pow_self.le
  have h2 : ρ ^ n ≤ (ρ + 1) ^ (n + 1) :=
    (pow_le_pow_left₀ hρ (by linarith) n).trans (pow_le_pow_right₀ (by linarith) n.le_succ)
  rw [der, abs_mul, abs_of_nonneg (by positivity : (0:ℝ) ≤ n + 1), mul_pow, mul_comm (n + 1 : ℝ), mul_assoc]
  --> ⊢ |c (n + 1)| * ((↑n + 1) * ρ ^ n) ≤ |c (n + 1)| * (2 ^ (n + 1) * (ρ + 1) ^ (n + 1))
  gcongr

lemma Entire.hasDerivAt {c} (h : Entire c) (r : ℝ) : HasDerivAt (ser c) (ser (der c) r) r := by
  have e : ser c = fun x => c 0 + ∑' n, c (n + 1) * x ^ (n + 1) := by
    funext x; rw [ser, (h.hasSum x).summable.tsum_eq_zero_add]; /-> x : ℝ  ⊢ c 0 * x ^ 0 + ∑' (b : ℕ), c (b + 1) * x ^ (b + 1) = c 0 + ∑' (n : ℕ), c (n + 1) * x ^ (n + 1) -/ simp
  rw [e]
  --> ⊢ HasDerivAt (fun x => c 0 + ∑' (n : ℕ), c (n + 1) * x ^ (n + 1)) (ser (der c) r) r
  have hr : r ∈ Metric.ball (0:ℝ) (|r| + 1) := by simp
  refine (hasDerivAt_tsum_of_isPreconnected (g := fun n x => c (n + 1) * x ^ (n + 1))
    (g' := fun n x => der c n * x ^ n) (h.toDer (|r| + 1) (by positivity))
    Metric.isOpen_ball (convex_ball _ _).isPreconnected (fun n y _ => ?_) (fun n y hy => ?_) hr
    ((summable_nat_add_iff 1).2 (h.hasSum r).summable) hr).const_add _
  --> n : ℕ;  y : ℝ;  x✝ : y ∈ Metric.ball 0 (|r| + 1)
  --> ⊢ HasDerivAt (fun x => c (n + 1) * x ^ (n + 1)) (der c n * y ^ n) y
  · refine ((hasDerivAt_pow (n + 1) y).const_mul (c (n + 1))).congr_deriv ?_
    --> ⊢ c (n + 1) * (↑(n + 1) * y ^ (n + 1 - 1)) = der c n * y ^ n
    simp [der]; /-> ⊢ c (n + 1) * ((↑n + 1) * y ^ n) = (↑n + 1) * c (n + 1) * y ^ n -/ ring
  --> n : ℕ;  y : ℝ;  hy : y ∈ Metric.ball 0 (|r| + 1)  ⊢ ‖der c n * y ^ n‖ ≤ |der c n| * (|r| + 1) ^ n
  · have : |y| < |r| + 1 := by simpa using hy
    simp only [norm_mul, norm_pow, Real.norm_eq_abs]; /-> ⊢ |der c n| * |y| ^ n ≤ |der c n| * (|r| + 1) ^ n -/ gcongr

lemma Entire.deriv_eq {c} (h : Entire c) : deriv (ser c) = ser (der c) :=
  funext fun r => (h.hasDerivAt r).deriv

lemma Entire.smooth {c} (h : Entire c) : ContDiff ℝ (⊤ : ℕ∞) (ser c) := by
  refine contDiff_of_differentiable_iteratedDeriv fun n hn => ?_
  --> n : ℕ;  hn : ↑n ≤ ⊤  ⊢ Differentiable ℝ (iteratedDeriv n (ser c))
  clear hn
  induction n generalizing c with
  --> ⊢ Differentiable ℝ (iteratedDeriv 0 (ser c))
  | zero => rw [iteratedDeriv_zero]; /-> ⊢ Differentiable ℝ (ser c) -/ exact fun r => (h.hasDerivAt r).differentiableAt
  --> ih : ∀ {c : ℕ → ℝ}, Entire c → Differentiable ℝ (iteratedDeriv n (ser c))
  --> ⊢ Differentiable ℝ (iteratedDeriv (n + 1) (ser c))
  | succ n ih => rw [iteratedDeriv_succ', h.deriv_eq]; /-> ⊢ Differentiable ℝ (iteratedDeriv n (ser (der c))) -/ exact ih h.toDer

def Fam (c : ℝ → ℕ → ℝ) : Prop :=
  (∀ n, Continuous fun x => c x n) ∧ ∀ A, ∃ M, Entire M ∧ ∀ x, |x| ≤ A → ∀ n, |c x n| ≤ |M n|

lemma Fam.entire {c} (h : Fam c) (x) : Entire (c x) := by
  obtain ⟨M, hM, hb⟩ := h.2 |x|
  --> M : ℕ → ℝ;  hM : Entire M;  hb : ∀ (x_1 : ℝ), |x_1| ≤ |x| → ∀ (n : ℕ), |c x_1 n| ≤ |M n|
  exact fun ρ hρ => (hM ρ hρ).of_nonneg_of_le (fun n => by positivity) fun n =>
    mul_le_mul_of_nonneg_right (hb x le_rfl n) (by positivity)

lemma Fam.toDer {c} (h : Fam c) : Fam fun x => der (c x) := by
  refine ⟨fun n => continuous_const.mul (h.1 _), fun A => ?_⟩
  --> A : ℝ  ⊢ ∃ M, Entire M ∧ ∀ (x : ℝ), |x| ≤ A → ∀ (n : ℕ), |(fun x => der (c x)) x n| ≤ |M n|
  obtain ⟨M, hM, hb⟩ := h.2 A
  --> M : ℕ → ℝ;  hM : Entire M;  hb : ∀ (x : ℝ), |x| ≤ A → ∀ (n : ℕ), |c x n| ≤ |M n|
  refine ⟨der M, hM.toDer, fun x hx n => ?_⟩
  --> x : ℝ;  hx : |x| ≤ A;  n : ℕ  ⊢ |(fun x => der (c x)) x n| ≤ |der M n|
  simp only [der, abs_mul]
  --> ⊢ |↑n + 1| * |c x (n + 1)| ≤ |↑n + 1| * |M (n + 1)|
  exact mul_le_mul_of_nonneg_left (hb x hx _) (abs_nonneg _)

lemma Fam.cont {c} (h : Fam c) : Continuous fun p : ℝ × ℝ => ser (c p.1) p.2 := by
  refine continuous_iff_continuousAt.2 fun p => ?_
  --> p : ℝ × ℝ  ⊢ ContinuousAt (fun p => ser (c p.1) p.2) p
  obtain ⟨M, hM, hb⟩ := h.2 (‖p‖ + 1)
  --> M : ℕ → ℝ;  hM : Entire M;  hb : ∀ (x : ℝ), |x| ≤ ‖p‖ + 1 → ∀ (n : ℕ), |c x n| ≤ |M n|
  refine ContinuousOn.continuousAt (s := Metric.ball 0 (‖p‖ + 1)) ?_ (Metric.isOpen_ball.mem_nhds (by simp))
  --> ⊢ ContinuousOn (fun p => ser (c p.1) p.2) (Metric.ball 0 (‖p‖ + 1))
  refine continuousOn_tsum (fun n => ?_) (hM (‖p‖ + 1) (by positivity)) fun n q hq => ?_
  --> n : ℕ  ⊢ ContinuousOn (fun p => c p.1 n * p.2 ^ n) (Metric.ball 0 (‖p‖ + 1))
  · exact (((h.1 n).comp continuous_fst).mul (continuous_snd.pow n)).continuousOn
  --> n : ℕ;  q : ℝ × ℝ;  hq : q ∈ Metric.ball 0 (‖p‖ + 1)  ⊢ ‖c q.1 n * q.2 ^ n‖ ≤ |M n| * (‖p‖ + 1) ^ n
  · have hq : ‖q‖ < ‖p‖ + 1 := by simpa using hq
    have h1 := hb q.1 ((norm_fst_le q).trans hq.le) n
    --> h1 : |c q.1 n| ≤ |M n|
    have h2 : |q.2| ≤ ‖p‖ + 1 := (norm_snd_le q).trans hq.le
    simp only [norm_mul, norm_pow, Real.norm_eq_abs]
    --> ⊢ |c q.1 n| * |q.2| ^ n ≤ |M n| * (‖p‖ + 1) ^ n
    exact mul_le_mul h1 (pow_le_pow_left₀ (abs_nonneg _) h2 n) (by positivity) (abs_nonneg _)

noncomputable def co (l : ℕ) (O Z x : ℝ) : ℕ → ℝ
  | 0 => 1
  | 1 => Z / (2 * l + 1)
  | n + 2 => (Z * co l O Z x (n + 1) + (O * n - x) * co l O Z x n) / ((n + 2) * (n + 2 + 2 * l))

lemma co_bound (l : ℕ) (O Z x A K : ℝ) (hx : |x| ≤ A) (hK : K = 1 + 2 * Z ^ 2 + 2 * (|O| + A) ^ 2) (n : ℕ) :
    co l O Z x n ^ 2 * n.factorial ≤ K ^ n := by
  have K1 : 1 ≤ K := by nlinarith [sq_nonneg Z, sq_nonneg (|O| + A)]
  have l0 : (0:ℝ) ≤ l := l.cast_nonneg
  induction n using Nat.twoStepInduction with
  --> ⊢ co l O Z x 0 ^ 2 * ↑(Nat.factorial 0) ≤ K ^ 0
  | zero => simp [co]
  | one =>
    --> ⊢ co l O Z x 1 ^ 2 * ↑(Nat.factorial 1) ≤ K ^ 1
    have : Z ^ 2 / (2 * l + 1) ^ 2 ≤ Z ^ 2 := div_le_self (sq_nonneg _) (by nlinarith)
    simp only [co, div_pow, Nat.factorial_one, Nat.cast_one]
    --> ⊢ Z ^ 2 / (2 * ↑l + 1) ^ 2 * 1 ≤ K ^ 1
    nlinarith [sq_nonneg Z, sq_nonneg (|O| + A)]
  | more n h0 h1 =>
    --> h0 : co l O Z x n ^ 2 * ↑n.factorial ≤ K ^ n
    --> h1 : co l O Z x (n + 1) ^ 2 * ↑(n + 1).factorial ≤ K ^ (n + 1)
    --> ⊢ co l O Z x (n + 2) ^ 2 * ↑(n + 2).factorial ≤ K ^ (n + 2)
    have n0 : (0:ℝ) ≤ n := n.cast_nonneg
    rw [co, div_pow, div_mul_eq_mul_div, div_le_iff₀ (by positivity)]
    --> ⊢ (Z * co l O Z x (n + 1) + (O * ↑n - x) * co l O Z x n) ^ 2 * ↑(n + 2).factorial ≤ K ^ (n + 2) * ((↑n + 2) * (↑n + 2 + 2 * ↑l)) ^ 2
    generalize co l O Z x n = u at *
    --> u : ℝ;  h0 : u ^ 2 * ↑n.factorial ≤ K ^ n
    --> ⊢ (Z * co l O Z x (n + 1) + (O * ↑n - x) * u) ^ 2 * ↑(n + 2).factorial ≤ …
    generalize co l O Z x (n + 1) = v at *
    --> v : ℝ;  h1 : v ^ 2 * ↑(n + 1).factorial ≤ K ^ (n + 1)
    --> ⊢ (Z * v + (O * ↑n - x) * u) ^ 2 * ↑(n + 2).factorial ≤ K ^ (n + 2) * ((↑n + 2) * (↑n + 2 + 2 * ↑l)) ^ 2
    have h2 : (O * n - x) ^ 2 ≤ ((|O| + A) * (n + 2)) ^ 2 := by
      have := abs_le.1 hx
      --> this : -A ≤ x ∧ x ≤ A
      apply sq_le_sq' <;> nlinarith [le_abs_self O, neg_abs_le O, abs_nonneg O, abs_nonneg x]
    have h3 : (n + 2 : ℝ) ≤ (n + 2) ^ 4 := le_self_pow₀ (by linarith) (by norm_num)
    calc _ ≤ (2 * (Z * v) ^ 2 + 2 * ((O * n - x) * u) ^ 2) * (n + 2).factorial := by
          gcongr; /-> ⊢ (Z * v + (O * ↑n - x) * u) ^ 2 ≤ 2 * (Z * v) ^ 2 + 2 * ((O * ↑n - x) * u) ^ 2 -/ nlinarith [sq_nonneg (Z * v - (O * n - x) * u)]
      _ = 2 * Z ^ 2 * (n + 2) * (v ^ 2 * (n + 1).factorial)
          + 2 * (O * n - x) ^ 2 * (n + 2) * (n + 1) * (u ^ 2 * n.factorial) * 1 := by
          simp only [Nat.factorial_succ]; push_cast; /-> ⊢ … * ((↑n + 1 + 1) * ((↑n + 1) * ↑n.factorial)) = 2 * Z ^ 2 * (↑n + 2) * (v ^ 2 * ((↑n + 1) * ↑n.factorial)) + … -/ ring
      _ ≤ 2 * Z ^ 2 * (n + 2) ^ 4 * K ^ (n + 1) + 2 * ((|O| + A) * (n + 2)) ^ 2 * (n + 2) * (n + 2) * K ^ n * K := by
          gcongr 2 * Z ^ 2 * ?_ * ?_ + 2 * ?_ * _ * ?_ * ?_ * ?_; /-> ⊢ ↑n + 1 ≤ ↑n + 2 -/ linarith
      _ = K ^ (n + 1) * (K - 1) * ((n + 2) * (n + 2 + 0)) ^ 2 := by
          linear_combination (-(K ^ (n + 1) * (n + 2) ^ 4)) * hK
      _ ≤ _ := by rw [pow_succ K (n + 1)]; /-> ⊢ K ^ (n + 1) * (K - 1) * ((↑n + 2) * (↑n + 2 + 0)) ^ 2 ≤ K ^ (n + 1) * K * ((↑n + 2) * (↑n + 2 + 2 * ↑l)) ^ 2 -/ gcongr <;> linarith

lemma co_fam (l O Z) : Fam (co l O Z) := by
  constructor
  --> ⊢ ∀ (n : ℕ), Continuous fun x => co l O Z x n
  · intro n
    --> n : ℕ
    induction n using Nat.twoStepInduction with
    --> ⊢ Continuous fun x => co l O Z x 0
    | zero => exact continuous_const
    --> ⊢ Continuous fun x => co l O Z x 1
    | one => exact continuous_const
    --> h0 : Continuous fun x => co l O Z x n;  h1 : Continuous fun x => co l O Z x (n + 1)
    --> ⊢ Continuous fun x => co l O Z x (n + 2)
    | more n h0 h1 => simp only [co]; /-> ⊢ Continuous fun x => (Z * co l O Z x (n + 1) + (O * ↑n - x) * co l O Z x n) / ((↑n + 2) * (↑n + 2 + 2 * ↑l)) -/ fun_prop
  --> ⊢ ∀ (A : ℝ), ∃ M, Entire M ∧ ∀ (x : ℝ), |x| ≤ A → ∀ (n : ℕ), |co l O Z x n| ≤ |M n|
  · intro A
    --> A : ℝ
    set K := 1 + 2 * Z ^ 2 + 2 * (|O| + A) ^ 2 with hK
    have K0 : 0 < K := by positivity
    refine ⟨fun n => √(K ^ n / n.factorial), fun ρ hρ => ?_, fun x hx n => ?_⟩
    --> ρ : ℝ;  hρ : 0 ≤ ρ  ⊢ Summable fun n => |(fun n => √(K ^ n / ↑n.factorial)) n| * ρ ^ n
    · refine ((Real.summable_pow_div_factorial (K * (2 * ρ) ^ 2)).add
        (summable_geometric_of_lt_one (r := (1 / 2) ^ 2) (by norm_num) (by norm_num))).of_nonneg_of_le
        (fun n => by positivity) fun n => ?_
      --> n : ℕ
      --> ⊢ |(fun n => √(K ^ n / ↑n.factorial)) n| * ρ ^ n ≤ (K * (2 * ρ) ^ 2) ^ n / ↑n.factorial + ((1 / 2) ^ 2) ^ n
      have e1 : (K * (2 * ρ) ^ 2) ^ n / n.factorial = (√(K ^ n / n.factorial) * (2 * ρ) ^ n) ^ 2 := by
        rw [mul_pow (√_), Real.sq_sqrt (by positivity), mul_pow K, pow_right_comm]; /-> ⊢ K ^ n * ((2 * ρ) ^ n) ^ 2 / ↑n.factorial = K ^ n / ↑n.factorial * ((2 * ρ) ^ n) ^ 2 -/ ring
      have e2 : ρ ^ n = (2 * ρ) ^ n * (1 / 2) ^ n := by rw [← mul_pow]; congr 1; /-> ⊢ ρ = 2 * ρ * (1 / 2) -/ ring
      rw [e1, e2, pow_right_comm (1 / 2 : ℝ), abs_of_nonneg (Real.sqrt_nonneg _), ← mul_assoc]
      --> ⊢ √(K ^ n / ↑n.factorial) * (2 * ρ) ^ n * (1 / 2) ^ n ≤ (√(K ^ n / ↑n.factorial) * (2 * ρ) ^ n) ^ 2 + ((1 / 2) ^ n) ^ 2
      generalize √(K ^ n / n.factorial) * (2 * ρ) ^ n = u
      --> u : ℝ  ⊢ u * (1 / 2) ^ n ≤ u ^ 2 + ((1 / 2) ^ n) ^ 2
      nlinarith [sq_nonneg (u - (1 / 2) ^ n), sq_nonneg u, sq_nonneg ((1 / 2 : ℝ) ^ n)]
    --> x : ℝ;  hx : |x| ≤ A;  n : ℕ  ⊢ |co l O Z x n| ≤ |(fun n => √(K ^ n / ↑n.factorial)) n|
    · refine (Real.abs_le_sqrt ?_).trans (le_abs_self _)
      --> ⊢ co l O Z x n ^ 2 ≤ K ^ n / ↑n.factorial
      exact (le_div_iff₀ (by positivity)).2 (co_bound l O Z x A K hx hK n)

def sh (c : ℕ → ℝ) : ℕ → ℝ
  | 0 => 0
  | n + 1 => c n

lemma hasSum_sh {c : ℕ → ℝ} {r s : ℝ} (h : HasSum (fun n => c n * r ^ n) s) :
    HasSum (fun n => sh c n * r ^ n) (r * s) := by
  rw [← hasSum_nat_add_iff' 1]
  --> ⊢ HasSum (fun n => sh c (n + 1) * r ^ (n + 1)) (r * s - ∑ i ∈ Finset.range 1, sh c i * r ^ i)
  simpa [sh, pow_succ', mul_left_comm] using h.mul_left r

lemma co_sol (l O Z x) : Sol l O Z x (ser (co l O Z x)) := by
  have h := (co_fam l O Z).entire x
  --> h : Entire (co l O Z x)
  refine ⟨h.smooth, ?_, fun r => ?_⟩
  --> ⊢ ser (co l O Z x) 0 = 1
  · rw [ser, tsum_eq_single 0 (fun n hn => by simp [hn])]; /-> ⊢ co l O Z x 0 * 0 ^ 0 = 1 -/ simp [co]
  --> r : ℝ
  --> ⊢ r * deriv (deriv (ser (co l O Z x))) r + (2 * ↑l + 1 - O * r ^ 2) * deriv (ser (co l O Z x)) r + (x * r - Z) * ser (co l O Z x) r = 0
  rw [h.deriv_eq, h.toDer.deriv_eq]
  --> ⊢ r * ser (der (der (co l O Z x))) r + (2 * ↑l + 1 - O * r ^ 2) * ser (der (co l O Z x)) r + (x * r - Z) * ser (co l O Z x) r = 0
  have H := ((((hasSum_sh (h.toDer.toDer.hasSum r)).add ((h.toDer.hasSum r).mul_left (2 * l + 1 : ℝ))).sub
    ((hasSum_sh (hasSum_sh (h.toDer.hasSum r))).mul_left O)).add ((hasSum_sh (h.hasSum r)).mul_left x)).sub
    ((h.hasSum r).mul_left Z)
  --> H : HasSum (fun b => sh (der (der (co l O Z x))) b * r ^ b + (2 * ↑l + 1) * (der (co l O Z x) b * r ^ b) - O * (sh (sh (der (co l O Z x))) b * r ^ b) + x * (sh (co l O Z x) b * r ^ b) - Z * (co l O Z x b * r ^ b)) (r * ser (der (der (co l O Z x))) r + (2 * ↑l + 1) * ser (der (co l O Z x)) r - O * (r * (r * ser (der (co l O Z x)) r)) + x * (r * ser (co l O Z x) r) - Z * ser (co l O Z x) r)
  have := H.unique (hasSum_zero.congr_fun fun n => by
    --> n : ℕ
    --> ⊢ sh (der (der (co l O Z x))) n * r ^ n + (2 * ↑l + 1) * (der (co l O Z x) n * r ^ n) - O * (sh (sh (der (co l O Z x))) n * r ^ n) + x * (sh (co l O Z x) n * r ^ n) - Z * (co l O Z x n * r ^ n) = 0
    rcases n with _ | _ | n
    --> ⊢ sh (der (der (co l O Z x))) 0 * r ^ 0 + (2 * ↑l + 1) * (der (co l O Z x) 0 * r ^ 0) - O * (sh (sh (der (co l O Z x))) 0 * r ^ 0) + x * (sh (co l O Z x) 0 * r ^ 0) - Z * (co l O Z x 0 * r ^ 0) = 0
    · simp [sh, der, co]; field_simp; /-> ⊢ Z * (1 - 1) = 0 -/ ring
    --> ⊢ sh (der (der (co l O Z x))) (0 + 1) * r ^ (0 + 1) + (2 * ↑l + 1) * (der (co l O Z x) (0 + 1) * r ^ (0 + 1)) - O * (sh (sh (der (co l O Z x))) (0 + 1) * r ^ (0 + 1)) + x * (sh (co l O Z x) (0 + 1) * r ^ (0 + 1)) - Z * (co l O Z x (0 + 1) * r ^ (0 + 1)) = 0
    · simp [sh, der, co]; field_simp; /-> ⊢ r * ((1 + 1) * (Z ^ 2 + -((2 * ↑l + 1) * x)) * (1 + (2 * ↑l + 1)) + 2 ^ 2 * (2 * ↑l + 1) * x * (1 + ↑l) - Z ^ 2 * 2 ^ 2 * (1 + ↑l)) = 2 ^ 2 * (2 * ↑l + 1) * (1 + ↑l) * 0 -/ ring
    --> ⊢ sh (der (der (co l O Z x))) (n + 1 + 1) * r ^ (n + 1 + 1) + (2 * ↑l + 1) * (der (co l O Z x) (n + 1 + 1) * r ^ (n + 1 + 1)) - O * (sh (sh (der (co l O Z x))) (n + 1 + 1) * r ^ (n + 1 + 1)) + x * (sh (co l O Z x) (n + 1 + 1) * r ^ (n + 1 + 1)) - Z * (co l O Z x (n + 1 + 1) * r ^ (n + 1 + 1)) = 0
    · simp only [sh, der]; rw [co]; push_cast; field_simp; /-> ⊢ r ^ (n + 1 + 1) * ((↑n + 1 + 1 + 1) * (Z * co l O Z x (n + 1 + 1) + ((↑n + 1) * O - x) * co l O Z x (n + 1)) * (↑n + 1 + 1 + (2 * ↑l + 1)) - (↑n + 1) * O * co l O Z x (n + 1) * (↑n + 1 + 2) * (↑n + 1 + 2 + 2 * ↑l) + x * co l O Z x (n + 1) * (↑n + 1 + 2) * (↑n + 1 + 2 + 2 * ↑l) - Z * co l O Z x (n + 1 + 1) * (↑n + 1 + 2) * (↑n + 1 + 2 + 2 * ↑l)) = (↑n + 1 + 2) * (↑n + 1 + 2 + 2 * ↑l) * 0 -/ ring)
  --> this : r * ser (der (der (co l O Z x))) r + (2 * ↑l + 1) * ser (der (co l O Z x)) r - O * (r * (r * ser (der (co l O Z x)) r)) + x * (r * ser (co l O Z x) r) - Z * ser (co l O Z x) r = 0
  linear_combination this

variable {l : ℕ} {O Z lam : ℝ} {f : ℝ → ℝ}

lemma Sol.smooth' (h : Sol l O Z lam f) : ContDiff ℝ (⊤ : ℕ∞) (deriv f) := (contDiff_infty_iff_deriv.1 h.smooth).2
lemma Sol.d1 (h : Sol l O Z lam f) (r) : HasDerivAt f (deriv f r) r :=
  (h.smooth.differentiable (by simp) r).hasDerivAt
lemma Sol.d2 (h : Sol l O Z lam f) (r) : HasDerivAt (deriv f) (deriv (deriv f) r) r :=
  (h.smooth'.differentiable (by simp) r).hasDerivAt

noncomputable def gauss (O r : ℝ) : ℝ := Real.exp (-(O / 2) * r ^ 2)
lemma gauss_pos (O r) : 0 < gauss O r := Real.exp_pos _
@[fun_prop] lemma gauss_cont (O) : Continuous (gauss O) := by unfold gauss; /-> ⊢ Continuous fun r => Real.exp (-(O / 2) * r ^ 2) -/ fun_prop
lemma gauss_deriv (O r) : HasDerivAt (gauss O) (-O * r * gauss O r) r := by
  refine (((hasDerivAt_pow 2 r).const_mul (-(O / 2))).exp).congr_deriv ?_
  --> ⊢ Real.exp (-(O / 2) * r ^ 2) * (-(O / 2) * (↑2 * r ^ (2 - 1))) = -O * r * gauss O r
  simp [gauss]; /-> ⊢ Real.exp (-(O / 2 * r ^ 2)) * (O / 2 * (2 * r)) = O * r * Real.exp (-(O / 2 * r ^ 2)) -/ ring

lemma pow_deriv (n : ℕ) {r : ℝ} (hr : r ≠ 0) : HasDerivAt (fun x => x ^ n) (n * r ^ n / r) r := by
  refine (hasDerivAt_pow n r).congr_deriv ?_
  cases n <;> simp [pow_succ]; field_simp

lemma mvt {g g' : ℝ → ℝ} {a b : ℝ} (hab : a < b) (hc : ContinuousOn g (Icc a b))
    (hd : ∀ x, a < x → HasDerivAt g (g' x) x) : ∃ x, a < x ∧ x < b ∧ g b - g a = g' x * (b - a) := by
  obtain ⟨x, hx, e⟩ := exists_hasDerivAt_eq_slope g g' hab hc fun x hx => hd x hx.1
  --> x : ℝ;  hx : x ∈ Ioo a b;  e : g' x = (g b - g a) / (b - a)
  exact ⟨x, hx.1, hx.2, by rw [e, div_mul_cancel₀]; /-> ⊢ b - a ≠ 0 -/ linarith⟩

noncomputable def wron (l k : ℕ) (O : ℝ) (f : ℝ → ℝ) (r : ℝ) : ℝ :=
  r ^ (2 * l + k) * gauss O r * (r * deriv f r - k * f r)

lemma wron_zero (k) : wron l k O f 0 = 0 := by cases k <;> simp [wron]

lemma Sol.wron_mvt (h : Sol l O Z lam f) (k : ℕ) {a b : ℝ} (ha : 0 ≤ a) (hab : a < b)
    (hp : ∀ x, 0 ≤ x → x < b → 0 < f x) : ∃ x c, a < x ∧ x < b ∧ 0 < c ∧
      wron l k O f b - wron l k O f a = c * (x ^ 2 * (O * k - lam) + Z * x - k * (k + 2 * l)) := by
  have c0 := h.smooth.continuous
  --> c0 : Continuous f
  have c1 := h.smooth'.continuous
  --> c1 : Continuous (deriv f)
  obtain ⟨x, h1, h2, e⟩ := mvt (g := wron l k O f) (g' := fun x => x ^ (2 * l + k) * gauss O x * f x / x *
    (x ^ 2 * (O * k - lam) + Z * x - k * (k + 2 * l))) hab (by unfold wron; fun_prop) fun x hx => by
      --> x : ℝ;  hx : a < x  ⊢ HasDerivAt (wron l k O f) (x ^ (2 * l + k) * gauss O x * f x / x * …) x
      have x0 : x ≠ 0 := (ha.trans_lt hx).ne'
      refine (((pow_deriv (2 * l + k) x0).fun_mul (gauss_deriv O x)).fun_mul
        (((hasDerivAt_id' x).fun_mul (h.d2 x)).fun_sub ((h.d1 x).const_mul (k : ℝ)))).congr_deriv ?_
      --> ⊢ (↑(2 * l + k) * x ^ (2 * l + k) / x * gauss O x + x ^ (2 * l + k) * (-O * x * gauss O x)) * (x * deriv f x - ↑k * f x) + x ^ (2 * l + k) * gauss O x * (1 * deriv f x + x * deriv (deriv f) x - ↑k * deriv f x) = … * …
      push_cast; field_simp
      --> ⊢ gauss O x * ((2 * ↑l + ↑k + -(x ^ 2 * O)) * (x * deriv f x - ↑k * f x) + x * (deriv f x + x * deriv (deriv f) x - ↑k * deriv f x)) = gauss O x * f x * (x * (x * (↑k * O - lam) + Z) - ↑k * (↑k + 2 * ↑l))
      linear_combination (gauss O x * x) * h.ode x
  --> x : ℝ;  h1 : a < x;  h2 : x < b
  --> e : wron l k O f b - wron l k O f a = x ^ (2 * l + k) * gauss O x * f x / x * (x ^ 2 * (O * ↑k - lam) + Z * x - ↑k * (↑k + 2 * ↑l)) * (b - a)
  have x0 := ha.trans_lt h1
  --> x0 : 0 < x
  have := hp x x0.le h2
  --> this : 0 < f x
  have := gauss_pos O x
  --> this : 0 < gauss O x
  have := sub_pos.2 hab
  --> this : 0 < b - a
  exact ⟨x, x ^ (2 * l + k) * gauss O x * f x / x * (b - a), h1, h2, by positivity, by rw [e]; /-> ⊢ x ^ (2 * l + k) * gauss O x * f x / x * … * (b - a) = x ^ (2 * l + k) * gauss O x * f x / x * (b - a) * (x ^ 2 * (O * ↑k - lam) + Z * x - ↑k * (↑k + 2 * ↑l)) -/ ring⟩

lemma Sol.rising (h : Sol l O Z lam f) (hO : 0 < O) (hZ : 0 ≤ Z) (hp : ∀ r, 0 ≤ r → 0 < f r)
    (r : ℝ) (hr : 0 ≤ r) : 0 ≤ deriv f r := by
  by_contra! hn
  --> hn : deriv f r < 0  ⊢ False
  rcases hr.eq_or_lt with rfl | hr
  --> hr : 0 ≤ 0;  hn : deriv f 0 < 0
  · have := h.ode 0
    --> this : 0 * deriv (deriv f) 0 + (2 * ↑l + 1 - O * 0 ^ 2) * deriv f 0 + (lam * 0 - Z) * f 0 = 0
    rw [h.zero] at this
    --> this : 0 * deriv (deriv f) 0 + (2 * ↑l + 1 - O * 0 ^ 2) * deriv f 0 + (lam * 0 - Z) * 1 = 0
    nlinarith [l.cast_nonneg (α := ℝ)]
  --> hr : 0 < r
  have W : wron l 0 O f r < 0 :=
    mul_neg_of_pos_of_neg (mul_pos (by positivity) (gauss_pos _ _)) (by simpa using mul_neg_of_pos_of_neg hr hn)
  obtain ⟨x, c, x0, xr, c0, e⟩ := h.wron_mvt 0 le_rfl hr fun x hx _ => hp x hx
  --> x c : ℝ;  x0 : 0 < x;  xr : x < r;  c0 : 0 < c
  --> e : wron l 0 O f r - wron l 0 O f 0 = c * (x ^ 2 * (O * ↑0 - lam) + Z * x - ↑0 * (↑0 + 2 * ↑l))
  rw [wron_zero] at e; push_cast at e
  --> e : wron l 0 O f r - 0 = c * (x ^ 2 * (O * 0 - lam) + Z * x - 0 * (0 + 2 * ↑l))
  have hx : Z < lam * x := by by_contra! hh; /-> hh : lam * x ≤ Z  ⊢ False -/ nlinarith [mul_nonneg (mul_pos c0 x0).le (sub_nonneg.2 hh)]
  have hl : 0 < lam := by by_contra! hh; /-> hh : lam ≤ 0  ⊢ False -/ nlinarith
  obtain ⟨C, C0, hC⟩ : ∃ C, 0 < C ∧ ∀ y, 1 ≤ y → y ^ (2 * l + 1) * gauss O y ≤ C := by
    refine ⟨(2 * l + 1).factorial / (O / 2) ^ (2 * l + 1), by positivity, fun y hy => ?_⟩
    --> y : ℝ;  hy : 1 ≤ y  ⊢ y ^ (2 * l + 1) * gauss O y ≤ ↑(2 * l + 1).factorial / (O / 2) ^ (2 * l + 1)
    have := Real.pow_div_factorial_le_exp (O / 2 * y ^ 2) (by positivity) (2 * l + 1)
    --> this : (O / 2 * y ^ 2) ^ (2 * l + 1) / ↑(2 * l + 1).factorial ≤ Real.exp (O / 2 * y ^ 2)
    rw [div_le_iff₀' (by positivity)] at this
    --> this : (O / 2 * y ^ 2) ^ (2 * l + 1) ≤ ↑(2 * l + 1).factorial * Real.exp (O / 2 * y ^ 2)
    rw [gauss, neg_mul, Real.exp_neg, ← div_eq_mul_inv, div_le_div_iff₀ (by positivity) (by positivity), ← mul_pow]
    --> ⊢ (y * (O / 2)) ^ (2 * l + 1) ≤ ↑(2 * l + 1).factorial * Real.exp (O / 2 * y ^ 2)
    exact le_trans (pow_le_pow_left₀ (by positivity) (by nlinarith [mul_nonneg hO.le (sub_nonneg.2 hy)]) _) this
  have key : ∀ y, r + 1 < y → deriv f y ≤ wron l 0 O f r / C := by
    intro y hy
    --> y : ℝ;  hy : r + 1 < y
    obtain ⟨u, d, u0, -, d0, e⟩ := h.wron_mvt 0 hr.le (by linarith : r < y) fun x hx _ => hp x hx
    --> u d : ℝ;  u0 : r < u;  d0 : 0 < d
    --> e : wron l 0 O f y - wron l 0 O f r = d * (u ^ 2 * (O * ↑0 - lam) + Z * u - ↑0 * (↑0 + 2 * ↑l))
    push_cast at e
    --> e : wron l 0 O f y - wron l 0 O f r = d * (u ^ 2 * (O * 0 - lam) + Z * u - 0 * (0 + 2 * ↑l))
    have h1 : wron l 0 O f y ≤ wron l 0 O f r := by
      nlinarith [mul_nonneg (mul_pos d0 (hr.trans u0)).le (by nlinarith : 0 ≤ lam * u - Z)]
    have h2 : wron l 0 O f y = y ^ (2 * l + 1) * gauss O y * deriv f y := by simp [wron]; /-> ⊢ y ^ (2 * l) * gauss O y * (y * deriv f y) = y ^ (2 * l + 1) * gauss O y * deriv f y -/ ring
    have h3 : 0 < y ^ (2 * l + 1) * gauss O y := mul_pos (pow_pos (by linarith) _) (gauss_pos _ _)
    have h4 : deriv f y < 0 := by by_contra! hh; /-> hh : 0 ≤ deriv f y  ⊢ False -/ nlinarith
    rw [le_div_iff₀ C0]; /-> ⊢ deriv f y * C ≤ wron l 0 O f r -/ nlinarith [hC y (by linarith)]
  have s0 : wron l 0 O f r / C < 0 := div_neg_of_neg_of_pos W C0
  generalize wron l 0 O f r / C = s at *
  --> s : ℝ;  key : ∀ (y : ℝ), r + 1 < y → deriv f y ≤ s;  s0 : s < 0
  have t0 : 0 < f (r + 1) / -s := div_pos (hp _ (by linarith)) (by linarith)
  obtain ⟨y, y1, -, e⟩ := mvt (lt_add_of_pos_right (r + 1) t0) h.smooth.continuous.continuousOn fun x _ => h.d1 x
  --> y : ℝ;  y1 : r + 1 < y
  --> e : f (r + 1 + f (r + 1) / -s) - f (r + 1) = deriv f y * (r + 1 + f (r + 1) / -s - (r + 1))
  have := hp (r + 1 + f (r + 1) / -s) (by linarith)
  --> this : 0 < f (r + 1 + f (r + 1) / -s)
  have e2 : f (r + 1) / -s * -s = f (r + 1) := div_mul_cancel₀ _ (by linarith)
  nlinarith [key y y1]

lemma Sol.mono (h : Sol l O Z lam f) (hd : ∀ r, 0 ≤ r → 0 ≤ deriv f r) {a b} (ha : 0 ≤ a) (hab : a ≤ b) : f a ≤ f b := by
  rcases hab.eq_or_lt with rfl | hab
  --> hab : a ≤ a  ⊢ f a ≤ f a
  · rfl
  --> hab : a < b
  obtain ⟨y, y1, -, e⟩ := mvt hab h.smooth.continuous.continuousOn fun x _ => h.d1 x
  --> y : ℝ;  y1 : a < y;  e : f b - f a = deriv f y * (b - a)
  nlinarith [hd y (by linarith)]

lemma Sol.rough (h : Sol l O Z lam f) (hO : 0 < O) (hZ : 0 ≤ Z) (hp : ∀ r, 0 ≤ r → 0 < f r) :
    lam ≤ O / 2 + Z * √O := by
  have s0 := Real.sqrt_pos.2 hO
  --> s0 : 0 < √O
  have D := fun x (hx : 0 ≤ x) => (((hasDerivAt_id' x).fun_mul (h.d2 x)).fun_div (h.d1 x) (hp x hx).ne').fun_sub
    ((((hasDerivAt_pow 4 x).const_mul (O ^ 2 / 16)).fun_sub ((hasDerivAt_pow 2 x).const_mul (lam / 2))).fun_add
    ((hasDerivAt_id' x).const_mul Z))
  --> D : ∀ (x : ℝ), 0 ≤ x → HasDerivAt (fun i => i * deriv f i / f i - (O ^ 2 / 16 * i ^ 4 - lam / 2 * i ^ 2 + Z * i)) (((1 * deriv f x + x * deriv (deriv f) x) * f x - x * deriv f x * deriv f x) / f x ^ 2 - (O ^ 2 / 16 * (↑4 * x ^ (4 - 1)) - lam / 2 * (↑2 * x ^ (2 - 1)) + Z * 1)) x
  have b0 : 0 < 2 / √O := by positivity
  obtain ⟨x, x0, -, e⟩ := mvt b0 (fun x hx => (D x hx.1).continuousAt.continuousWithinAt) fun x hx => D x hx.le
  --> x : ℝ;  x0 : 0 < x
  --> e : 2 / √O * deriv f (2 / √O) / f (2 / √O) - (O ^ 2 / 16 * (2 / √O) ^ 4 - lam / 2 * (2 / √O) ^ 2 + Z * (2 / √O)) - (0 * deriv f 0 / f 0 - (O ^ 2 / 16 * 0 ^ 4 - lam / 2 * 0 ^ 2 + Z * 0)) = (((1 * deriv f x + x * deriv (deriv f) x) * f x - x * deriv f x * deriv f x) / f x ^ 2 - (O ^ 2 / 16 * (↑4 * x ^ (4 - 1)) - lam / 2 * (↑2 * x ^ (2 - 1)) + Z * 1)) * (2 / √O - 0)
  have f0 := hp x x0.le
  --> f0 : 0 < f x
  have := e.trans_le (mul_nonpos_of_nonpos_of_nonneg (by
    --> ⊢ ((1 * deriv f x + x * deriv (deriv f) x) * f x - x * deriv f x * deriv f x) / f x ^ 2 - (O ^ 2 / 16 * (↑4 * x ^ (4 - 1)) - lam / 2 * (↑2 * x ^ (2 - 1)) + Z * 1) ≤ 0
    obtain ⟨g, g0, hg⟩ : ∃ g, 0 ≤ g ∧ deriv f x = g * f x :=
      ⟨deriv f x / f x, div_nonneg (h.rising hO hZ hp x x0.le) f0.le, by field_simp⟩
    have o : x * deriv (deriv f) x = (Z - lam * x - (2 * l + 1 - O * x ^ 2) * g) * f x := by
      have := h.ode x; rw [hg] at this; /-> this : x * deriv (deriv f) x + (2 * ↑l + 1 - O * x ^ 2) * (g * f x) + (lam * x - Z) * f x = 0 -/ linear_combination this
    rw [o, hg, sub_nonpos, div_le_iff₀ (by positivity)]
    --> ⊢ (1 * (g * f x) + (Z - lam * x - (2 * ↑l + 1 - O * x ^ 2) * g) * f x) * f x - x * (g * f x) * (g * f x) ≤ … * f x ^ 2
    have : 0 ≤ f x ^ 2 * (x * (g - O * x / 2) ^ 2 + 2 * l * g) := by positivity
    norm_num; linarith) (by linarith))
  --> this : 2 / √O * deriv f (2 / √O) / f (2 / √O) - (O ^ 2 / 16 * (2 / √O) ^ 4 - lam / 2 * (2 / √O) ^ 2 + Z * (2 / √O)) - (0 * deriv f 0 / f 0 - (O ^ 2 / 16 * 0 ^ 4 - lam / 2 * 0 ^ 2 + Z * 0)) ≤ 0
  have h1 : 0 ≤ 2 / √O * deriv f (2 / √O) / f (2 / √O) :=
    div_nonneg (mul_nonneg b0.le (h.rising hO hZ hp _ b0.le)) (hp _ b0.le).le
  have h2 : 0 ≤ O ^ 2 / 16 * (2 / √O) ^ 4 - lam / 2 * (2 / √O) ^ 2 + Z * (2 / √O) := by
    simp only [zero_mul, zero_div] at this; /-> this : 2 / √O * deriv f (2 / √O) / f (2 / √O) - (O ^ 2 / 16 * (2 / √O) ^ 4 - lam / 2 * (2 / √O) ^ 2 + Z * (2 / √O)) - (0 - (O ^ 2 / 16 * 0 ^ 4 - lam / 2 * 0 ^ 2 + Z * 0)) ≤ 0 -/ linarith
  have e := Real.sq_sqrt hO.le
  --> e : √O ^ 2 = O
  generalize √O = s at e h2 s0 ⊢
  --> s : ℝ;  e : s ^ 2 = O;  h2 : 0 ≤ O ^ 2 / 16 * (2 / s) ^ 4 - lam / 2 * (2 / s) ^ 2 + Z * (2 / s)
  --> s0 : 0 < s  ⊢ lam ≤ O / 2 + Z * s
  rw [← e] at h2 ⊢
  --> h2 : 0 ≤ (s ^ 2) ^ 2 / 16 * (2 / s) ^ 4 - lam / 2 * (2 / s) ^ 2 + Z * (2 / s)
  --> ⊢ lam ≤ s ^ 2 / 2 + Z * s
  have h3 := mul_nonneg h2 (by positivity : 0 ≤ s ^ 2 / 2)
  --> h3 : 0 ≤ ((s ^ 2) ^ 2 / 16 * (2 / s) ^ 4 - lam / 2 * (2 / s) ^ 2 + Z * (2 / s)) * (s ^ 2 / 2)
  rw [← sub_nonneg]; refine h3.trans_eq ?_; field_simp; /-> ⊢ 2 * (s ^ 2 * 2 ^ 3 - 16 * lam + s * 16 * Z) = 16 * (s * (s + 2 * Z) - 2 * lam) -/ ring

lemma Sol.first_zero (h : Sol l O Z lam f) (hn : ¬ ∀ r, 0 ≤ r → 0 < f r) :
    ∃ z, 0 < z ∧ f z = 0 ∧ ∀ x, 0 ≤ x → x < z → 0 < f x := by
  push Not at hn
  --> hn : ∃ r, 0 ≤ r ∧ f r ≤ 0
  have c := h.smooth.continuous
  --> c : Continuous f
  obtain ⟨⟨z0, fz⟩, hl⟩ := IsClosed.isLeast_csInf (s := {r | 0 ≤ r ∧ f r ≤ 0})
    (isClosed_Ici.inter (isClosed_le c continuous_const)) hn ⟨0, fun x hx => hx.1⟩
  --> hl : sInf {r | 0 ≤ r ∧ f r ≤ 0} ∈ lowerBounds {r | 0 ≤ r ∧ f r ≤ 0}
  --> z0 : 0 ≤ sInf {r | 0 ≤ r ∧ f r ≤ 0};  fz : f (sInf {r | 0 ≤ r ∧ f r ≤ 0}) ≤ 0
  obtain ⟨z, hz, e⟩ := intermediate_value_Icc' z0 c.continuousOn ⟨fz, by simp [h.zero]⟩
  --> z : ℝ;  hz : z ∈ Icc 0 (sInf {r | 0 ≤ r ∧ f r ≤ 0});  e : f z = 0
  refine ⟨z, hz.1.lt_of_ne ?_, e, fun x x0 hx => ?_⟩
  --> ⊢ 0 ≠ z
  · rintro rfl; /-> hz : 0 ∈ Icc 0 (sInf {r | 0 ≤ r ∧ f r ≤ 0});  e : f 0 = 0  ⊢ False -/ simp [h.zero] at e
  --> x : ℝ;  x0 : 0 ≤ x;  hx : x < z
  · by_contra! hh; /-> hh : f x ≤ 0  ⊢ False -/ linarith [hl ⟨x0, hh⟩, hz.2]

lemma Sol.slow (h : Sol l O Z lam f) (hZ : 0 ≤ Z) {k : ℕ} (hk : lam < O * k) (hn : ¬ ∀ r, 0 ≤ r → 0 < f r)
    {r : ℝ} (hr : 0 < r) (hp : ∀ x ∈ Icc 0 r, 0 < f x) : r * deriv f r ≤ k * f r := by
  obtain ⟨z, z0, fz, hz⟩ := h.first_zero hn
  --> z : ℝ;  z0 : 0 < z;  fz : f z = 0;  hz : ∀ (x : ℝ), 0 ≤ x → x < z → 0 < f x
  have rz : r < z := by by_contra! hh; /-> hh : z ≤ r  ⊢ False -/ linarith [hp z ⟨z0.le, hh⟩]
  have dz : deriv f z ≤ 0 := by
    refine le_of_tendsto ((hasDerivAt_iff_tendsto_slope_left_right.1 (h.d1 z)).1) ?_
    --> ⊢ ∀ᶠ (c : ℝ) in 𝓝[<] z, slope f z c ≤ 0
    filter_upwards [Ioo_mem_nhdsLT z0] with x hx
    --> x : ℝ;  hx : x ∈ Ioo 0 z  ⊢ slope f z x ≤ 0
    rw [slope_def_field, fz]
    --> ⊢ (f x - 0) / (x - z) ≤ 0
    exact div_nonpos_of_nonneg_of_nonpos (by linarith [hz x hx.1.le hx.2]) (by linarith [hx.2])
  by_contra! hh
  --> hh : ↑k * f r < r * deriv f r  ⊢ False
  have W1 : 0 < wron l k O f r := mul_pos (mul_pos (by positivity) (gauss_pos _ _)) (by linarith)
  have W2 : wron l k O f z ≤ 0 :=
    mul_nonpos_of_nonneg_of_nonpos (mul_pos (by positivity) (gauss_pos _ _)).le (by rw [fz]; /-> ⊢ z * deriv f z - ↑k * 0 ≤ 0 -/ nlinarith)
  obtain ⟨x, c, x0, xr, c0, e1⟩ := h.wron_mvt k le_rfl hr fun x a b => hz x a (b.trans rz)
  --> x c : ℝ;  x0 : 0 < x;  xr : x < r;  c0 : 0 < c
  --> e1 : wron l k O f r - wron l k O f 0 = c * (x ^ 2 * (O * ↑k - lam) + Z * x - ↑k * (↑k + 2 * ↑l))
  obtain ⟨y, d, ry, -, d0, e2⟩ := h.wron_mvt k hr.le rz hz
  --> y d : ℝ;  ry : r < y;  d0 : 0 < d
  --> e2 : wron l k O f z - wron l k O f r = d * (y ^ 2 * (O * ↑k - lam) + Z * y - ↑k * (↑k + 2 * ↑l))
  rw [wron_zero] at e1
  --> e1 : wron l k O f r - 0 = c * (x ^ 2 * (O * ↑k - lam) + Z * x - ↑k * (↑k + 2 * ↑l))
  have p1 : 0 < x ^ 2 * (O * k - lam) + Z * x - k * (k + 2 * l) := (mul_pos_iff_of_pos_left c0).1 (by linarith)
  have xy : x ≤ y := by linarith
  have := sub_pos.2 hk
  --> this : 0 < O * ↑k - lam
  have p2 : 0 < y ^ 2 * (O * k - lam) + Z * y - k * (k + 2 * l) := p1.trans_le (by gcongr)
  linarith [mul_pos d0 p2]

lemma ftc_zero {F F' : ℝ → ℝ} (hd : ∀ r, HasDerivAt F (F' r) r) (h0 : F 0 = 0)
    (i0 : IntegrableOn F (Ioi 0)) (i1 : IntegrableOn F' (Ioi 0)) : ∫ r in Ioi 0, F' r = 0 := by
  rw [integral_Ioi_of_hasDerivAt_of_tendsto' (fun x _ => hd x) i1
    (tendsto_zero_of_hasDerivAt_of_integrableOn_Ioi (fun x _ => hd x) i1 i0), h0, sub_zero]

open Polynomial in
/-- The moments of a positive solution of polynomial growth satisfy the bootstrap's constraints. -/
lemma Sol.moments (h : Sol l O Z lam f) (hO : 0 < O) (hp : ∀ r, 0 ≤ r → 0 < f r)
    (hd : ∀ r, 0 ≤ r → 0 ≤ deriv f r) (k : ℕ) (hk : ∀ r, 0 < r → r * deriv f r ≤ k * f r) :
    ∃ L, Bootstrap (2 * l + 1) O Z lam k L := by
  have c0 := h.smooth.continuous
  --> c0 : Continuous f
  have c1 := h.smooth'.continuous
  --> c1 : Continuous (deriv f)
  have f1 := hp 1 zero_le_one
  --> f1 : 0 < f 1
  have grow : ∀ r, 0 < r → f r ≤ f 1 * (1 + r ^ k) := by
    intro r hr
    --> r : ℝ;  hr : 0 < r
    have rk := pow_pos hr k
    --> rk : 0 < r ^ k
    rcases le_or_gt r 1 with r1 | r1
    --> r1 : r ≤ 1
    · nlinarith [h.mono hd hr.le r1]
    --> r1 : 1 < r
    have D := fun x (hx : 1 ≤ x) => (h.d1 x).fun_div (pow_deriv k (by positivity : x ≠ 0)) (by positivity)
    --> D : ∀ (x : ℝ), 1 ≤ x → HasDerivAt (fun y => f y / y ^ k) ((deriv f x * x ^ k - f x * (↑k * x ^ k / x)) / (x ^ k) ^ 2) x
    obtain ⟨x, x1, -, e⟩ := mvt r1 (fun x hx => (D x hx.1).continuousAt.continuousWithinAt) fun x hx => D x hx.le
    --> x : ℝ;  x1 : 1 < x
    --> e : f r / r ^ k - f 1 / 1 ^ k = (deriv f x * x ^ k - f x * (↑k * x ^ k / x)) / (x ^ k) ^ 2 * (r - 1)
    have x0 : 0 < x := by linarith
    have := e.trans_le (mul_nonpos_of_nonpos_of_nonneg (div_nonpos_of_nonpos_of_nonneg (by
      --> ⊢ deriv f x * x ^ k - f x * (↑k * x ^ k / x) ≤ 0
      rw [sub_nonpos, ← mul_div_assoc, le_div_iff₀ x0]; nlinarith [hk x x0, pow_pos x0 k]) (by positivity)) (by linarith))
    --> this : f r / r ^ k - f 1 / 1 ^ k ≤ 0
    rw [one_pow, div_one, sub_nonpos, div_le_iff₀ rk] at this
    --> this : f r ≤ f 1 * r ^ k
    linarith
  set w : ℝ → ℝ := fun r => r ^ (2 * l) * gauss O r * f r with hw
  set g : ℝ → ℝ := fun r => r ^ (2 * l + 1) * gauss O r * deriv f r with hg
  have w0 : ∀ r, 0 < r → 0 < w r := fun r hr => mul_pos (mul_pos (by positivity) (gauss_pos _ _)) (hp r hr.le)
  have g0 : ∀ r, 0 < r → 0 ≤ g r := fun r hr => mul_nonneg (mul_pos (by positivity) (gauss_pos _ _)).le (hd r hr.le)
  have gw : ∀ r, 0 < r → g r ≤ k * w r := fun r hr => by
    --> r : ℝ;  hr : 0 < r  ⊢ g r ≤ ↑k * w r
    have := mul_le_mul_of_nonneg_left (hk r hr) (mul_pos (pow_pos hr (2 * l)) (gauss_pos O r)).le
    --> this : r ^ (2 * l) * gauss O r * (r * deriv f r) ≤ r ^ (2 * l) * gauss O r * (↑k * f r)
    simp only [hw, hg, pow_succ]; /-> ⊢ r ^ (2 * l) * r * gauss O r * deriv f r ≤ ↑k * (r ^ (2 * l) * gauss O r * f r) -/ linarith
  have iG : ∀ n : ℕ, IntegrableOn (fun r => r ^ n * gauss O r) (Ioi 0) := fun n => by
    --> n : ℕ  ⊢ IntegrableOn (fun r => r ^ n * gauss O r) (Ioi 0) volume
    simpa only [Real.rpow_natCast, gauss] using
      integrableOn_rpow_mul_exp_neg_mul_sq (half_pos hO) (s := n) (by linarith [n.cast_nonneg (α := ℝ)])
  have iw : ∀ p : ℝ[X], IntegrableOn (fun r => p.eval r * w r) (Ioi 0) := by
    intro p
    --> p : ℝ[X]
    induction p using Polynomial.induction_on' with
    --> q : ℝ[X];  a : IntegrableOn (fun r => eval r p * w r) (Ioi 0) volume
    --> b : IntegrableOn (fun r => eval r q * w r) (Ioi 0) volume
    --> ⊢ IntegrableOn (fun r => eval r (p + q) * w r) (Ioi 0) volume
    | add p q a b => simp only [eval_add, add_mul]; /-> ⊢ IntegrableOn (fun r => eval r p * w r + eval r q * w r) (Ioi 0) volume -/ exact a.add b
    | monomial n c =>
      --> n : ℕ;  c : ℝ  ⊢ IntegrableOn (fun r => eval r ((monomial n) c) * w r) (Ioi 0) volume
      simp only [eval_monomial, mul_assoc]
      --> ⊢ IntegrableOn (fun r => c * (r ^ n * w r)) (Ioi 0) volume
      refine Integrable.const_mul (Integrable.mono' (((iG (n + 2 * l)).add (iG (n + 2 * l + k))).const_mul (f 1))
        (by fun_prop) (ae_restrict_of_forall_mem measurableSet_Ioi fun r (hr : 0 < r) => ?_)) c
      --> r : ℝ;  hr : 0 < r
      --> ⊢ ‖r ^ n * w r‖ ≤ f 1 * ((fun r => r ^ (n + 2 * l) * gauss O r) + fun r => r ^ (n + 2 * l + k) * gauss O r) r
      rw [Real.norm_of_nonneg (mul_pos (pow_pos hr n) (w0 r hr)).le]
      --> ⊢ r ^ n * w r ≤ f 1 * ((fun r => r ^ (n + 2 * l) * gauss O r) + fun r => r ^ (n + 2 * l + k) * gauss O r) r
      have := mul_le_mul_of_nonneg_left (grow r hr) (mul_pos (pow_pos hr (n + 2 * l)) (gauss_pos O r)).le
      --> this : r ^ (n + 2 * l) * gauss O r * f r ≤ r ^ (n + 2 * l) * gauss O r * (f 1 * (1 + r ^ k))
      simp only [hw, Pi.add_apply, pow_add] at this ⊢; /-> this : r ^ n * r ^ (2 * l) * gauss O r * f r ≤ r ^ n * r ^ (2 * l) * gauss O r * (f 1 * (1 + r ^ k))  ⊢ r ^ n * (r ^ (2 * l) * gauss O r * f r) ≤ f 1 * (r ^ n * r ^ (2 * l) * gauss O r + r ^ n * r ^ (2 * l) * r ^ k * gauss O r) -/ linarith
  have ig : ∀ p : ℝ[X], IntegrableOn (fun r => p.eval r * g r) (Ioi 0) := fun p => by
    --> p : ℝ[X]  ⊢ IntegrableOn (fun r => eval r p * g r) (Ioi 0) volume
    refine Integrable.mono' ((iw p).norm.const_mul (k : ℝ)) (Continuous.aestronglyMeasurable (by fun_prop))
      (ae_restrict_of_forall_mem measurableSet_Ioi fun r hr => ?_)
    --> r : ℝ;  hr : r ∈ Ioi 0  ⊢ ‖eval r p * g r‖ ≤ ↑k * ‖eval r p * w r‖
    rw [norm_mul, norm_mul _ (w r), Real.norm_of_nonneg (g0 r hr), Real.norm_of_nonneg (w0 r hr).le]
    --> ⊢ ‖eval r p‖ * g r ≤ ↑k * (‖eval r p‖ * w r)
    nlinarith [gw r hr, norm_nonneg (p.eval r)]
  let L : ℝ[X] →ₗ[ℝ] ℝ :=
    { toFun := fun p => ∫ r in Ioi 0, p.eval r * w r
      map_add' := fun p q => by simp only [eval_add, add_mul]; /-> p q : ℝ[X]  ⊢ ∫ (r : ℝ) in Ioi 0, eval r p * w r + eval r q * w r = (∫ (r : ℝ) in Ioi 0, eval r p * w r) + ∫ (r : ℝ) in Ioi 0, eval r q * w r -/ exact integral_add (iw p) (iw q)
      map_smul' := fun c p => by simp [mul_assoc, integral_const_mul] }
  have hL : ∀ p, L p = ∫ r in Ioi 0, p.eval r * w r := fun _ => rfl
  clear_value L
  have R1 : ∀ p : ℝ[X], L (X * derivative p + (C (2 * l + 1 : ℝ) - C O * X ^ 2) * p) + ∫ r in Ioi 0, p.eval r * g r = 0 := by
    intro p
    --> p : ℝ[X]
    rw [hL, ← integral_add (iw _) (ig _)]
    --> ⊢ ∫ (a : ℝ) in Ioi 0, eval a … * w a + eval a p * g a ∂volume = 0
    refine ftc_zero (F := fun r => p.eval r * (r ^ (2 * l + 1) * gauss O r * f r)) (fun r => ?_) (by simp)
      ((iw (p * X)).congr_fun (fun r _ => by simp [hw]; ring) measurableSet_Ioi) ((iw _).add (ig _))
    --> r : ℝ
    --> ⊢ HasDerivAt (fun r => eval r p * (r ^ (2 * l + 1) * gauss O r * f r)) (eval r … * w r + eval r p * g r) r
    refine ((p.hasDerivAt r).fun_mul (((hasDerivAt_pow _ r).fun_mul (gauss_deriv O r)).fun_mul (h.d1 r))).congr_deriv ?_
    --> ⊢ eval r (derivative p) * (r ^ (2 * l + 1) * gauss O r * f r) + eval r p * ((↑(2 * l + 1) * r ^ (2 * l + 1 - 1) * gauss O r + r ^ (2 * l + 1) * (-O * r * gauss O r)) * f r + r ^ (2 * l + 1) * gauss O r * deriv f r) = … + eval r p * g r
    simp [hw, hg]; /-> ⊢ … + eval r p * (((2 * ↑l + 1) * r ^ (2 * l) * gauss O r + -(r ^ (2 * l + 1) * (O * r * gauss O r))) * f r + …) = (r * eval r (derivative p) + (2 * ↑l + 1 - O * r ^ 2) * eval r p) * (r ^ (2 * l) * gauss O r * f r) + eval r p * (r ^ (2 * l + 1) * gauss O r * deriv f r) -/ ring
  have R2 : ∀ p : ℝ[X], L ((C Z - C lam * X) * p) + ∫ r in Ioi 0, (derivative p).eval r * g r = 0 := by
    intro p
    --> p : ℝ[X]
    rw [hL, ← integral_add (iw _) (ig _)]
    --> ⊢ ∫ (a : ℝ) in Ioi 0, eval a ((C Z - C lam * X) * p) * w a + eval a (derivative p) * g a ∂volume = 0
    refine ftc_zero (F := fun r => p.eval r * g r) (fun r => ?_) (by simp [hg]) (ig p) ((iw _).add (ig _))
    --> r : ℝ
    --> ⊢ HasDerivAt (fun r => eval r p * g r) (eval r ((C Z - C lam * X) * p) * w r + eval r (derivative p) * g r) r
    refine ((p.hasDerivAt r).fun_mul (((hasDerivAt_pow _ r).fun_mul (gauss_deriv O r)).fun_mul (h.d2 r))).congr_deriv ?_
    --> ⊢ eval r (derivative p) * (r ^ (2 * l + 1) * gauss O r * deriv f r) + eval r p * ((↑(2 * l + 1) * r ^ (2 * l + 1 - 1) * gauss O r + r ^ (2 * l + 1) * (-O * r * gauss O r)) * deriv f r + r ^ (2 * l + 1) * gauss O r * deriv (deriv f) r) = … + eval r (derivative p) * g r
    simp [hw, hg]; /-> ⊢ … + eval r p * (((2 * ↑l + 1) * r ^ (2 * l) * gauss O r + -(r ^ (2 * l + 1) * (O * r * gauss O r))) * deriv f r + …) = (Z - lam * r) * eval r p * (r ^ (2 * l) * gauss O r * f r) + eval r (derivative p) * (r ^ (2 * l + 1) * gauss O r * deriv f r) -/ linear_combination (p.eval r * r ^ (2 * l) * gauss O r) * h.ode r
  refine ⟨L, fun p hq => ?_, ?_, fun p => ?_, fun n => ?_⟩
  --> p : ℝ[X];  hq : ∀ (r : ℝ), 0 ≤ r → 0 ≤ eval r p  ⊢ 0 ≤ L p
  · rw [hL]; /-> ⊢ 0 ≤ ∫ (r : ℝ) in Ioi 0, eval r p * w r -/ exact setIntegral_nonneg measurableSet_Ioi fun r hr => mul_nonneg (hq r (le_of_lt hr)) (w0 r hr).le
  --> ⊢ 0 < L X
  · have P : ∀ r ∈ Ioi (0:ℝ), 0 < (X : ℝ[X]).eval r * w r := fun r hr => by simpa using mul_pos hr (w0 r hr)
    rw [hL, setIntegral_pos_iff_support_of_nonneg_ae (ae_restrict_of_forall_mem measurableSet_Ioi fun r hr => (P r hr).le) (iw X),
      (inter_eq_right (s := Function.support fun r => (X : ℝ[X]).eval r * w r)).2 fun r hr => (P r hr).ne']
    --> ⊢ 0 < volume (Ioi 0)
    simp
  --> p : ℝ[X]
  --> ⊢ L (-(X * derivative (derivative p)) - (C (2 * ↑l + 1) - C O * X ^ 2) * derivative p + (C Z - C lam * X) * p) = 0
  · have a := R1 (derivative p)
    --> a : L (X * derivative (derivative p) + (C (2 * ↑l + 1) - C O * X ^ 2) * derivative p) + ∫ (r : ℝ) in Ioi 0, eval r (derivative p) * g r = 0
    have b := R2 p
    --> b : L ((C Z - C lam * X) * p) + ∫ (r : ℝ) in Ioi 0, eval r (derivative p) * g r = 0
    rw [L.map_add] at a
    --> a : L (X * derivative (derivative p)) + L ((C (2 * ↑l + 1) - C O * X ^ 2) * derivative p) + … = 0
    rw [L.map_add, L.map_sub, L.map_neg]; /-> ⊢ -L (X * derivative (derivative p)) - L ((C (2 * ↑l + 1) - C O * X ^ 2) * derivative p) + L ((C Z - C lam * X) * p) = 0 -/ linarith
  --> n : ℕ  ⊢ O * L (X ^ (n + 2)) ≤ (↑n + (2 * ↑l + 1) + ↑k) * L (X ^ n)
  · have a := R1 (X ^ n)
    --> a : L (X * derivative (X ^ n) + (C (2 * ↑l + 1) - C O * X ^ 2) * X ^ n) + ∫ (r : ℝ) in Ioi 0, eval r (X ^ n) * g r = 0
    have e : X * derivative (X ^ n) + (C (2 * l + 1 : ℝ) - C O * X ^ 2) * X ^ n
        = (n + (2 * l + 1) : ℝ) • X ^ n - O • X ^ (n + 2) := by
      refine Polynomial.funext fun r => ?_
      --> r : ℝ  ⊢ eval r (X * derivative (X ^ n) + …) = eval r ((↑n + (2 * ↑l + 1)) • X ^ n - O • X ^ (n + 2))
      cases n <;> simp <;> ring
    rw [e, L.map_sub, L.map_smul, L.map_smul, smul_eq_mul, smul_eq_mul] at a
    --> a : (↑n + (2 * ↑l + 1)) * L (X ^ n) - O * L (X ^ (n + 2)) + ∫ (r : ℝ) in Ioi 0, eval r (X ^ n) * g r = 0
    have b : ∫ r in Ioi 0, (X ^ n : ℝ[X]).eval r * g r ≤ k * L (X ^ n) := by
      rw [hL, ← integral_const_mul]
      --> ⊢ ∫ (r : ℝ) in Ioi 0, eval r (X ^ n) * g r ≤ ∫ (a : ℝ) in Ioi 0, ↑k * (eval a (X ^ n) * w a)
      refine setIntegral_mono_on (ig _) ((iw _).const_mul _) measurableSet_Ioi fun r (hr : 0 < r) => ?_
      --> r : ℝ;  hr : 0 < r  ⊢ eval r (X ^ n) * g r ≤ ↑k * (eval r (X ^ n) * w r)
      simp only [eval_pow, eval_X]; /-> ⊢ r ^ n * g r ≤ ↑k * (r ^ n * w r) -/ nlinarith [gw r hr, pow_pos hr n]
    linarith

/-- The sector's lowest energy: the last one at which the regular solution is positive. -/
theorem sector (l : ℕ) (hO : 0 < O) (hZ : 0 ≤ Z) : ∃ lam, 0 ≤ lam ∧ lam ≤ O / 2 + Z * √O ∧ Pos l O Z lam ∧
    (∀ x, lam < x → Node l O Z x) ∧ ∀ k : ℕ, lam < O * k → ∃ L, Bootstrap (2 * l + 1) O Z lam k L := by
  have fam := co_fam l O Z
  --> fam : Fam (co l O Z)
  have sol := co_sol l O Z
  --> sol : ∀ (x : ℝ), Sol l O Z x (ser (co l O Z x))
  have cx : ∀ {c}, Fam c → ∀ r, Continuous fun x => ser (c x) r := fun h r =>
    h.cont.comp (f := fun x => (x, r)) (by fun_prop)
  set S := {x | ∀ r, 0 ≤ r → 1 ≤ ser (co l O Z x) r} with hS
  have iff : ∀ x, x ∈ S ↔ ∀ r, 0 ≤ r → 0 < ser (co l O Z x) r := fun x =>
    ⟨fun h r hr => one_pos.trans_le (h r hr),
      fun h r hr => (sol x).zero.ge.trans ((sol x).mono ((sol x).rising hO hZ h) le_rfl hr)⟩
  have S0 : 0 ∈ S := by
    have c0 : ∀ n, 0 ≤ co l O Z 0 n := fun n => by
      --> n : ℕ  ⊢ 0 ≤ co l O Z 0 n
      induction n using Nat.twoStepInduction <;> simp only [co, sub_zero] <;> positivity
    intro r hr
    --> r : ℝ;  hr : 0 ≤ r  ⊢ 1 ≤ ser (co l O Z 0) r
    simpa [co] using le_hasSum ((fam.entire 0).hasSum r) 0 fun n _ => mul_nonneg (c0 n) (by positivity)
  have cl : IsClosed S := by
    simp only [hS, setOf_forall]
    --> ⊢ IsClosed (⋂ i, ⋂ (_ : 0 ≤ i), {x | 1 ≤ ser (co l O Z x) i})
    exact isClosed_iInter fun r => isClosed_iInter fun _ => isClosed_le continuous_const (cx fam r)
  obtain ⟨mem, top⟩ := cl.isGreatest_csSup ⟨0, S0⟩ ⟨_, fun x hx => (sol x).rough hO hZ ((iff x).1 hx)⟩
  --> mem : sSup S ∈ S;  top : sSup S ∈ upperBounds S
  generalize sSup S = lam at *
  --> lam : ℝ;  mem : lam ∈ S;  top : lam ∈ upperBounds S
  have hp := (iff lam).1 mem
  --> hp : ∀ (r : ℝ), 0 ≤ r → 0 < ser (co l O Z lam) r
  have hd := (sol lam).rising hO hZ hp
  --> hd : ∀ (r : ℝ), 0 ≤ r → 0 ≤ deriv (ser (co l O Z lam)) r
  have hn : ∀ x, lam < x → ¬ ∀ r, 0 ≤ r → 0 < ser (co l O Z x) r := fun x hx h => hx.not_ge (top ((iff x).2 h))
  refine ⟨lam, top S0, (sol lam).rough hO hZ hp, ⟨_, sol lam, fun r hr => ⟨hp r hr, hd r hr⟩⟩, fun x hx => ?_,
    fun k hk => (sol lam).moments hO hp hd k fun r hr => ?_⟩
  --> x : ℝ;  hx : lam < x  ⊢ Node l O Z x
  · obtain ⟨z, a, b, -⟩ := (sol x).first_zero (hn x hx)
    --> z : ℝ;  a : 0 < z;  b : ser (co l O Z x) z = 0
    exact ⟨_, sol x, z, a, b⟩
  --> k : ℕ;  hk : lam < O * ↑k;  r : ℝ;  hr : 0 < r
  --> ⊢ r * deriv (ser (co l O Z lam)) r ≤ ↑k * ser (co l O Z lam) r
  have ev : ∀ᶠ x in 𝓝 lam, ∀ y ∈ Icc 0 r, 0 < ser (co l O Z x) y :=
    isCompact_Icc.eventually_forall_of_forall_eventually fun y hy =>
      (fam.cont.tendsto (lam, y)).eventually (lt_mem_nhds (hp y hy.1))
  rw [(fam.entire lam).deriv_eq]
  --> ⊢ r * ser (der (co l O Z lam)) r ≤ ↑k * ser (co l O Z lam) r
  refine le_of_tendsto_of_tendsto (b := 𝓝[>] lam) ((((cx fam.toDer r).tendsto lam).const_mul r).mono_left nhdsWithin_le_nhds)
    ((((cx fam r).tendsto lam).const_mul (k : ℝ)).mono_left nhdsWithin_le_nhds) ?_
  --> ⊢ (fun x => r * ser (der (co l O Z x)) r) ≤ᶠ[𝓝[>] lam] fun x => ↑k * ser (co l O Z x) r
  filter_upwards [ev.filter_mono nhdsWithin_le_nhds, Ioo_mem_nhdsGT hk] with x h1 h2
  --> x : ℝ;  h1 : ∀ y ∈ Icc 0 r, 0 < ser (co l O Z x) y;  h2 : x ∈ Ioo lam (O * ↑k)
  --> ⊢ r * ser (der (co l O Z x)) r ≤ ↑k * ser (co l O Z x) r
  simpa only [(fam.entire x).deriv_eq] using (sol x).slow hZ h2.2 (hn x h2.1) hr h1

lemma Sol.scale {R : ℝ} (hR : 0 < R) (h : Sol l (O * R ^ 2) R lam f) :
    Sol l O 1 (lam / R ^ 2) (fun r => f (r / R)) ∧ deriv (fun r => f (r / R)) = fun r => deriv f (r / R) * (1 / R) := by
  have e1 : deriv (fun r => f (r / R)) = fun r => deriv f (r / R) * (1 / R) :=
    funext fun r => ((h.d1 (r / R)).comp r ((hasDerivAt_id' r).div_const R)).deriv
  refine ⟨⟨h.smooth.comp (by fun_prop), by simp [h.zero], fun r => ?_⟩, e1⟩
  --> r : ℝ
  --> ⊢ r * deriv (deriv fun r => f (r / R)) r + (2 * ↑l + 1 - O * r ^ 2) * deriv (fun r => f (r / R)) r + (lam / R ^ 2 * r - 1) * f (r / R) = 0
  have e2 : deriv (fun r => deriv f (r / R) * (1 / R)) r = _ :=
    (((h.d2 (r / R)).comp r ((hasDerivAt_id' r).div_const R)).mul_const (1 / R)).deriv
  --> e2 : deriv (fun r => deriv f (r / R) * (1 / R)) r = deriv (deriv f) (r / R) * (1 / R) * (1 / R)
  rw [e1, e2, ← zero_div R, ← h.ode (r / R)]
  --> ⊢ r * (deriv (deriv f) (r / R) * (1 / R) * (1 / R)) + (2 * ↑l + 1 - O * r ^ 2) * (fun r => deriv f (r / R) * (1 / R)) r + (lam / R ^ 2 * r - 1) * f (r / R) = (r / R * deriv (deriv f) (r / R) + (2 * ↑l + 1 - O * R ^ 2 * (r / R) ^ 2) * deriv f (r / R) + (lam * (r / R) - R) * f (r / R)) / R
  field_simp

end Radial
end Dot

/-! ## One particle in the plane: from the radial sectors to the quadratic form -/
namespace Dot
section Plane
open Set Filter Topology MeasureTheory Real
open Complex (I)

noncomputable def dens (b w Z E : ℝ) (φ : ℝ × ℝ → ℂ) (p : ℝ × ℝ) : ℝ :=
  ‖-I * fderiv ℝ φ p (1, 0) - (b * p.2 : ℝ) * φ p‖ ^ 2 + ‖-I * fderiv ℝ φ p (0, 1) + (b * p.1 : ℝ) * φ p‖ ^ 2
    + (w * (p.1 ^ 2 + p.2 ^ 2) - E) * ‖φ p‖ ^ 2 + (√(p.1 ^ 2 + p.2 ^ 2))⁻¹ * (Z * ‖φ p‖ ^ 2)

noncomputable def pt (r θ : ℝ) : ℝ × ℝ := (r * cos θ, r * sin θ)

lemma pt_sq (r θ) : (pt r θ).1 ^ 2 + (pt r θ).2 ^ 2 = r ^ 2 := by
  simp only [pt]; /-> ⊢ (r * cos θ) ^ 2 + (r * sin θ) ^ 2 = r ^ 2 -/ linear_combination r ^ 2 * cos_sq_add_sin_sq θ

lemma polar {F : ℝ × ℝ → ℝ} {G : ℝ → ℝ → ℝ} {A : ℝ} (hA : 0 ≤ A) (hG : Continuous fun p : ℝ × ℝ => G p.1 p.2)
    (e : ∀ r θ, 0 < r → r * F (pt r θ) = G r θ) (z : ∀ r θ, A < r → G r θ = 0) :
    ∫ p, F p = ∫ r in 0..A, ∫ θ in -π..π, G r θ := by
  rw [← integral_comp_polarCoord_symm, setIntegral_congr_fun polarCoord.open_target.measurableSet
    (g := fun p : ℝ × ℝ => G p.1 p.2) (f := fun p => p.1 • F (polarCoord.symm p)) fun p hp => e p.1 p.2 hp.1,
    setIntegral_eq_of_subset_of_forall_diff_eq_zero (s := Ioc 0 A ×ˢ Ioo (-π) π) polarCoord.open_target.measurableSet
    (fun p hp => ⟨hp.1.1, hp.2⟩) (fun p hp => z _ _ (lt_of_not_ge fun h => hp.2 ⟨⟨hp.1.1, h⟩, hp.1.2⟩)),
    Measure.volume_eq_prod, setIntegral_prod]
  --> ⊢ ∫ (x : ℝ) in Ioc 0 A, ∫ (y : ℝ) in Ioo (-π) π, G (x, y).1 (x, y).2 = …
  · simp only [intervalIntegral.integral_of_le hA, intervalIntegral.integral_of_le (neg_le_self pi_pos.le),
      integral_Ioc_eq_integral_Ioo]
  --> ⊢ IntegrableOn (fun x => G x.1 x.2) (Ioc 0 A ×ˢ Ioo (-π) π) (volume.prod volume)
  · exact (hG.continuousOn.integrableOn_compact (isCompact_Icc.prod isCompact_Icc)).mono_set
      (prod_mono Ioc_subset_Icc_self Ioo_subset_Icc_self)

noncomputable def dRad (φ : ℝ × ℝ → ℂ) (r θ : ℝ) : ℂ := fderiv ℝ φ (pt r θ) (cos θ, sin θ)
noncomputable def dTan (φ : ℝ × ℝ → ℂ) (r θ : ℝ) : ℂ := fderiv ℝ φ (pt r θ) (-sin θ, cos θ)

variable {φ : ℝ × ℝ → ℂ} {b w Z E O : ℝ}

lemma has_dRad (h : ContDiff ℝ (⊤ : ℕ∞) φ) (r θ) : HasDerivAt (fun r => φ (pt r θ)) (dRad φ r θ) r :=
  (h.differentiable (by simp) _).hasFDerivAt.comp_hasDerivAt r
    ((hasDerivAt_mul_const (cos θ)).prodMk (hasDerivAt_mul_const (sin θ)))

lemma has_dTan (h : ContDiff ℝ (⊤ : ℕ∞) φ) (r θ : ℝ) : HasDerivAt (fun θ => φ (pt r θ)) (r * dTan φ r θ) θ := by
  refine ((h.differentiable (by simp) (pt r θ)).hasFDerivAt.comp_hasDerivAt θ
    (((hasDerivAt_cos θ).const_mul r).prodMk ((hasDerivAt_sin θ).const_mul r))).congr_deriv ?_
  --> ⊢ (fderiv ℝ φ (pt r θ)) (r * -sin θ, r * cos θ) = ↑r * dTan φ r θ
  rw [dTan, ← Complex.real_smul, ← map_smul]; /-> ⊢ (fderiv ℝ φ (pt r θ)) (r * -sin θ, r * cos θ) = (fderiv ℝ φ (pt r θ)) (r • (-sin θ, cos θ)) -/ rfl

lemma dens_polar (b w Z E φ) {r : ℝ} (θ) (hr : 0 < r) : r * dens b w Z E φ (pt r θ) =
    r * ‖dRad φ r θ‖ ^ 2 + r * ‖-I * dTan φ r θ + (b * r : ℝ) * φ (pt r θ)‖ ^ 2
      + (w * r ^ 3 + Z - E * r) * ‖φ (pt r θ)‖ ^ 2 := by
  have lin : ∀ x y : ℝ, fderiv ℝ φ (pt r θ) (x, y) = x * fderiv ℝ φ (pt r θ) (1, 0) + y * fderiv ℝ φ (pt r θ) (0, 1) := by
    intro x y; simp only [← Complex.real_smul, ← map_smul, ← map_add]; /-> x y : ℝ  ⊢ (fderiv ℝ φ (pt r θ)) (x, y) = (fderiv ℝ φ (pt r θ)) (x • (1, 0) + y • (0, 1)) -/ simp
  have rot : ∀ u v : ℂ, ‖u‖ ^ 2 + ‖v‖ ^ 2 = ‖(cos θ : ℝ) * u + (sin θ : ℝ) * v‖ ^ 2 + ‖(cos θ : ℝ) * v - (sin θ : ℝ) * u‖ ^ 2 := by
    intro u v
    --> u v : ℂ
    simp only [Complex.sq_norm, Complex.normSq_apply, Complex.add_re, Complex.add_im, Complex.sub_re, Complex.sub_im,
      Complex.re_ofReal_mul, Complex.im_ofReal_mul]
    --> ⊢ u.re * u.re + u.im * u.im + (v.re * v.re + v.im * v.im) = (cos θ * u.re + sin θ * v.re) * (cos θ * u.re + sin θ * v.re) + (cos θ * u.im + sin θ * v.im) * (cos θ * u.im + sin θ * v.im) + ((cos θ * v.re - sin θ * u.re) * (cos θ * v.re - sin θ * u.re) + (cos θ * v.im - sin θ * u.im) * (cos θ * v.im - sin θ * u.im))
    linear_combination (-(u.re ^ 2 + u.im ^ 2 + v.re ^ 2 + v.im ^ 2)) * cos_sq_add_sin_sq θ
  rw [dens, pt_sq, sqrt_sq hr.le, dRad, dTan, lin (cos θ), lin (-sin θ), rot]
  generalize fderiv ℝ φ (pt r θ) (1, 0) = u
  --> u : ℂ  ⊢ (long)
  generalize fderiv ℝ φ (pt r θ) (0, 1) = v
  --> v : ℂ
  --> ⊢ r * (‖↑(cos θ) * (-I * u - ↑(b * (pt r θ).2) * φ (pt r θ)) + ↑(sin θ) * (-I * v + ↑(b * (pt r θ).1) * φ (pt r θ))‖ ^ 2 + ‖↑(cos θ) * (-I * v + ↑(b * (pt r θ).1) * φ (pt r θ)) - ↑(sin θ) * (-I * u - ↑(b * (pt r θ).2) * φ (pt r θ))‖ ^ 2 + (w * r ^ 2 - E) * ‖φ (pt r θ)‖ ^ 2 + r⁻¹ * (Z * ‖φ (pt r θ)‖ ^ 2)) = r * ‖↑(cos θ) * u + ↑(sin θ) * v‖ ^ 2 + r * ‖-I * (↑(-sin θ) * u + ↑(cos θ) * v) + ↑(b * r) * φ (pt r θ)‖ ^ 2 + …
  generalize φ (pt r θ) = f
  --> f : ℂ
  --> ⊢ r * (‖↑(cos θ) * (-I * u - ↑(b * (pt r θ).2) * f) + ↑(sin θ) * (-I * v + ↑(b * (pt r θ).1) * f)‖ ^ 2 + ‖↑(cos θ) * (-I * v + ↑(b * (pt r θ).1) * f) - ↑(sin θ) * (-I * u - ↑(b * (pt r θ).2) * f)‖ ^ 2 + (w * r ^ 2 - E) * ‖f‖ ^ 2 + r⁻¹ * (Z * ‖f‖ ^ 2)) = … + r * ‖-I * (↑(-sin θ) * u + ↑(cos θ) * v) + ↑(b * r) * f‖ ^ 2 + (w * r ^ 3 + Z - E * r) * ‖f‖ ^ 2
  have e1 : (cos θ : ℝ) * (-I * u - (b * (pt r θ).2 : ℝ) * f) + (sin θ : ℝ) * (-I * v + (b * (pt r θ).1 : ℝ) * f)
      = -I * ((cos θ : ℝ) * u + (sin θ : ℝ) * v) := by simp only [pt]; push_cast; /-> ⊢ Complex.cos ↑θ * (-I * u - ↑b * (↑r * Complex.sin ↑θ) * f) + Complex.sin ↑θ * (-I * v + ↑b * (↑r * Complex.cos ↑θ) * f) = -I * (Complex.cos ↑θ * u + Complex.sin ↑θ * v) -/ ring
  have e2 : (cos θ : ℝ) * (-I * v + (b * (pt r θ).1 : ℝ) * f) - (sin θ : ℝ) * (-I * u - (b * (pt r θ).2 : ℝ) * f)
      = -I * ((-sin θ : ℝ) * u + (cos θ : ℝ) * v) + (b * r : ℝ) * f := by
    simp only [pt]; push_cast; /-> ⊢ Complex.cos ↑θ * (-I * v + ↑b * (↑r * Complex.cos ↑θ) * f) - Complex.sin ↑θ * (-I * u - ↑b * (↑r * Complex.sin ↑θ) * f) = -I * (-Complex.sin ↑θ * u + Complex.cos ↑θ * v) + ↑b * ↑r * f -/ linear_combination (b * r * f) * Complex.cos_sq_add_sin_sq θ
  rw [e1, e2, norm_mul, norm_neg, Complex.norm_I, one_mul]
  --> ⊢ r * (‖↑(cos θ) * u + ↑(sin θ) * v‖ ^ 2 + … + (w * r ^ 2 - E) * ‖f‖ ^ 2 + r⁻¹ * (Z * ‖f‖ ^ 2)) = r * ‖↑(cos θ) * u + ↑(sin θ) * v‖ ^ 2 + r * ‖-I * (↑(-sin θ) * u + ↑(cos θ) * v) + ↑(b * r) * f‖ ^ 2 + (w * r ^ 3 + Z - E * r) * ‖f‖ ^ 2
  linear_combination (Z * ‖f‖ ^ 2) * mul_inv_cancel₀ hr.ne'

/-- A positive solution bounds the radial form from below, in its own sector and in the lower ones. -/
lemma radial_lower {l : ℕ} {lam m A : ℝ} (hP : Pos l O Z lam) (hm : |m| ≤ l) (hO : O ^ 2 = 4 * (b ^ 2 + w))
    (hE : E ≤ O * (|m| + 1) + 2 * b * m + lam) (hA : 0 ≤ A) {u u' T : ℝ → ℂ} (hu : ∀ r, HasDerivAt u (u' r) r)
    (cu' : Continuous u') (cT : Continuous T) (hT : ∀ r : ℝ, r * T r = (m + b * r ^ 2 : ℝ) * u r) (uA : u A = 0) :
    0 ≤ ∫ r in 0..A, r * ‖u' r‖ ^ 2 + r * ‖T r‖ ^ 2 + (w * r ^ 3 + Z - E * r) * ‖u r‖ ^ 2 := by
  obtain ⟨f, h, hp⟩ := hP
  --> f : ℝ → ℝ;  h : Sol l O Z lam f;  hp : ∀ (r : ℝ), 0 ≤ r → 0 < f r ∧ 0 ≤ deriv f r
  have cu : Continuous u := continuous_iff_continuousAt.2 fun r => (hu r).continuousAt
  have D := fun x (hx : 0 ≤ x) => ((((hasDerivAt_pow 2 x).const_mul (O / 2)).const_sub |m|).fun_add
    (((hasDerivAt_id' x).fun_mul (h.d2 x)).fun_div (h.d1 x) (hp x hx).1.ne')).fun_mul (hu x).norm_sq
  --> D : ∀ (x : ℝ), 0 ≤ x → HasDerivAt (fun i => (|m| - O / 2 * i ^ 2 + i * deriv f i / f i) * ‖u i‖ ^ 2) ((-(O / 2 * (↑2 * x ^ (2 - 1))) + ((1 * deriv f x + x * deriv (deriv f) x) * f x - x * deriv f x * deriv f x) / f x ^ 2) * ‖u x‖ ^ 2 + (|m| - O / 2 * x ^ 2 + x * deriv f x / f x) * (2 * inner ℝ (u x) (u' x))) x
  refine le_trans ?_ (intervalIntegral.sub_le_integral_of_hasDeriv_right_of_le hA
    (fun x hx => (D x hx.1).continuousAt.continuousWithinAt) (fun x hx => (D x hx.1.le).hasDerivWithinAt)
    (Continuous.integrableOn_Icc (by fun_prop)) fun x hx => ?_)
  --> ⊢ 0 ≤ (|m| - O / 2 * A ^ 2 + A * deriv f A / f A) * ‖u A‖ ^ 2 - (|m| - O / 2 * 0 ^ 2 + 0 * deriv f 0 / f 0) * ‖u 0‖ ^ 2
  · have : m = 0 ∨ u 0 = 0 := by simpa using hT 0
    rcases this with e | e <;> simp [uA, e]
  --> x : ℝ;  hx : x ∈ Ioo 0 A
  --> ⊢ (-(O / 2 * (↑2 * x ^ (2 - 1))) + ((1 * deriv f x + x * deriv (deriv f) x) * f x - x * deriv f x * deriv f x) / f x ^ 2) * ‖u x‖ ^ 2 + (|m| - O / 2 * x ^ 2 + x * deriv f x / f x) * (2 * inner ℝ (u x) (u' x)) ≤ x * ‖u' x‖ ^ 2 + x * ‖T x‖ ^ 2 + (w * x ^ 3 + Z - E * x) * ‖u x‖ ^ 2
  obtain ⟨x0, -⟩ := hx
  --> x0 : 0 < x
  obtain ⟨f0, f1⟩ := hp x x0.le
  --> f0 : 0 < f x;  f1 : 0 ≤ deriv f x
  obtain ⟨g, g0, hg⟩ : ∃ g, 0 ≤ g ∧ deriv f x = g * f x := ⟨deriv f x / f x, div_nonneg f1 f0.le, by field_simp⟩
  have o : x * deriv (deriv f) x = (Z - lam * x - (2 * l + 1 - O * x ^ 2) * g) * f x := by
    have := h.ode x; rw [hg] at this; linear_combination this
  have t : ‖T x‖ ^ 2 = (|m| ^ 2 + 2 * m * b * x ^ 2 + b ^ 2 * x ^ 4) * ‖u x‖ ^ 2 / x ^ 2 := by
    have := congrArg (fun z => ‖z‖ ^ 2) (hT x)
    --> this : ‖↑x * T x‖ ^ 2 = ‖↑(m + b * x ^ 2) * u x‖ ^ 2
    simp only [norm_mul, mul_pow, Complex.norm_real, norm_eq_abs, sq_abs] at this
    --> this : x ^ 2 * ‖T x‖ ^ 2 = (m + b * x ^ 2) ^ 2 * ‖u x‖ ^ 2
    rw [eq_div_iff (by positivity), sq_abs]; /-> ⊢ ‖T x‖ ^ 2 * x ^ 2 = (m ^ 2 + 2 * m * b * x ^ 2 + b ^ 2 * x ^ 4) * ‖u x‖ ^ 2 -/ linear_combination this
  have s := sq_nonneg ‖(|m| / x - O * x / 2 + g) • u x - u' x‖
  --> s : 0 ≤ ‖(|m| / x - O * x / 2 + g) • u x - u' x‖ ^ 2
  rw [norm_sub_sq_real, real_inner_smul_left, norm_smul, mul_pow, norm_eq_abs, sq_abs] at s
  --> s : 0 ≤ (|m| / x - O * x / 2 + g) ^ 2 * ‖u x‖ ^ 2 - 2 * ((|m| / x - O * x / 2 + g) * inner ℝ (u x) (u' x)) + ‖u' x‖ ^ 2
  have a1 := sub_nonneg.2 hm
  --> a1 : 0 ≤ ↑l - |m|
  have a2 := sub_nonneg.2 hE
  --> a2 : 0 ≤ O * (|m| + 1) + 2 * b * m + lam - E
  rw [o, hg, t, show w = O ^ 2 / 4 - b ^ 2 by linarith, ← sub_nonneg]
  --> ⊢ 0 ≤ x * ‖u' x‖ ^ 2 + x * ((|m| ^ 2 + 2 * m * b * x ^ 2 + b ^ 2 * x ^ 4) * ‖u x‖ ^ 2 / x ^ 2) + ((O ^ 2 / 4 - b ^ 2) * x ^ 3 + Z - E * x) * ‖u x‖ ^ 2 - ((-(O / 2 * (↑2 * x ^ (2 - 1))) + ((1 * (g * f x) + (Z - lam * x - (2 * ↑l + 1 - O * x ^ 2) * g) * f x) * f x - x * (g * f x) * (g * f x)) / f x ^ 2) * ‖u x‖ ^ 2 + (|m| - O / 2 * x ^ 2 + x * (g * f x) / f x) * (2 * inner ℝ (u x) (u' x)))
  refine (add_nonneg (mul_nonneg x0.le s) (by positivity :
    0 ≤ (2 * (l - |m|) * g + (O * (|m| + 1) + 2 * b * m + lam - E) * x) * ‖u x‖ ^ 2)).trans_eq ?_
  --> ⊢ x * ((|m| / x - O * x / 2 + g) ^ 2 * ‖u x‖ ^ 2 - 2 * ((|m| / x - O * x / 2 + g) * inner ℝ (u x) (u' x)) + ‖u' x‖ ^ 2) + (2 * (↑l - |m|) * g + (O * (|m| + 1) + 2 * b * m + lam - E) * x) * ‖u x‖ ^ 2 = …
  generalize inner ℝ (u x) (u' x) = c
  --> c : ℝ  ⊢ x * (… - 2 * ((|m| / x - O * x / 2 + g) * c) + ‖u' x‖ ^ 2) + … = … - (… + … * (2 * c))
  push_cast; field_simp; ring

noncomputable def fc (m : ℤ) (F : ℝ → ℂ) : ℂ := ∫ θ in -π..π, Complex.exp (-I * m * θ) * F θ

lemma parseval {F : ℝ → ℂ} (h : Continuous F) : HasSum (fun m => ‖fc m F‖ ^ 2) (2 * π * ∫ θ in -π..π, ‖F θ‖ ^ 2) := by
  have p0 := pi_pos
  --> p0 : 0 < π
  have H := (hasSum_sq_fourierCoeffOn (neg_lt_self pi_pos) (f := F)
    ((memLp_two_iff_integrable_sq_norm h.aestronglyMeasurable).2 (Continuous.integrableOn_Ioc (by fun_prop)))).mul_left ((2 * π) ^ 2)
  --> H : HasSum (fun i => (2 * π) ^ 2 * ‖fourierCoeffOn ⋯ F i‖ ^ 2) ((2 * π) ^ 2 * (π - -π)⁻¹ • ∫ (x : ℝ) in -π..π, ‖F x‖ ^ 2)
  have e : ∀ m, fourierCoeffOn (neg_lt_self pi_pos) F m = (1 / (π - -π)) • fc m F := fun m => by
    --> m : ℤ  ⊢ fourierCoeffOn ⋯ F m = (1 / (π - -π)) • fc m F
    rw [fourierCoeffOn_eq_integral, fc]
    --> ⊢ (1 / (π - -π)) • ∫ (x : ℝ) in -π..π, (fourier (-m)) ↑x • F x = (1 / (π - -π)) • ∫ (θ : ℝ) in -π..π, Complex.exp (-I * ↑m * ↑θ) * F θ
    congr 2; funext θ
    --> θ : ℝ  ⊢ (fourier (-m)) ↑θ • F θ = Complex.exp (-I * ↑m * ↑θ) * F θ
    rw [fourier_coe_apply, smul_eq_mul]; congr 2
    --> ⊢ 2 * ↑π * I * ↑(-m) * ↑θ / ↑(π - -π) = -I * ↑m * ↑θ
    have : (π : ℂ) ≠ 0 := by simp
    push_cast; rw [sub_neg_eq_add, ← two_mul]; /-> ⊢ 2 * ↑π * I * -↑m * ↑θ / (2 * ↑π) = -I * ↑m * ↑θ -/ field_simp
  simp only [e, norm_smul, mul_pow, norm_eq_abs, sq_abs, sub_neg_eq_add, ← two_mul, smul_eq_mul] at H
  --> H : HasSum (fun i => 2 ^ 2 * π ^ 2 * ((1 / (2 * π)) ^ 2 * ‖fc i F‖ ^ 2)) (2 ^ 2 * π ^ 2 * ((2 * π)⁻¹ * ∫ (x : ℝ) in -π..π, ‖F x‖ ^ 2))
  rw [show 2 * π * ∫ θ in -π..π, ‖F θ‖ ^ 2 = 2 ^ 2 * π ^ 2 * ((2 * π)⁻¹ * ∫ θ in -π..π, ‖F θ‖ ^ 2) by field_simp]
  --> ⊢ HasSum (fun m => ‖fc m F‖ ^ 2) (2 ^ 2 * π ^ 2 * ((2 * π)⁻¹ * ∫ (θ : ℝ) in -π..π, ‖F θ‖ ^ 2))
  exact H.congr_fun fun m => by field_simp

lemma fc_cont {F : ℝ → ℝ → ℂ} (h : Continuous fun p : ℝ × ℝ => F p.1 p.2) (m : ℤ) : Continuous fun r => fc m (F r) :=
  intervalIntegral.continuous_parametric_intervalIntegral_of_continuous'
    (Continuous.mul (f := fun p : ℝ × ℝ => Complex.exp (-I * m * p.2)) (by fun_prop) h) _ _

lemma parseval2 {F : ℝ → ℝ → ℂ} (h : Continuous fun p : ℝ × ℝ => F p.1 p.2) {W : ℝ → ℝ} (hW : Continuous W) (A : ℝ) :
    HasSum (fun m => ∫ r in 0..A, W r * ‖fc m (F r)‖ ^ 2) (2 * π * ∫ r in 0..A, ∫ θ in -π..π, W r * ‖F r θ‖ ^ 2) := by
  have P := fun r => parseval (F := F r) (h.comp (f := fun θ => (r, θ)) (by fun_prop))
  --> P : ∀ (r : ℝ), HasSum (fun m => ‖fc m (F r)‖ ^ 2) (2 * π * ∫ (θ : ℝ) in -π..π, ‖F r θ‖ ^ 2)
  have c : Continuous fun r => ∫ θ in -π..π, ‖F r θ‖ ^ 2 :=
    intervalIntegral.continuous_parametric_intervalIntegral_of_continuous' (h.norm.pow 2) _ _
  rw [← intervalIntegral.integral_const_mul]
  --> ⊢ HasSum … (∫ (x : ℝ) in 0..A, 2 * π * ∫ (θ : ℝ) in -π..π, W x * ‖F x θ‖ ^ 2)
  refine intervalIntegral.hasSum_integral_of_dominated_convergence (fun m r => |W r| * ‖fc m (F r)‖ ^ 2)
    (fun m => (hW.mul ((fc_cont h m).norm.pow 2)).aestronglyMeasurable) (fun m => .of_forall fun r _ => by simp)
    (.of_forall fun r _ => ((P r).mul_left _).summable) ?_ (.of_forall fun r _ => ?_)
  --> ⊢ IntervalIntegrable (fun t => ∑' (n : ℤ), |W t| * ‖fc n (F t)‖ ^ 2) volume 0 A
  · simp only [fun r => ((P r).mul_left |W r|).tsum_eq]
    --> ⊢ IntervalIntegrable (fun t => |W t| * (2 * π * ∫ (θ : ℝ) in -π..π, ‖F t θ‖ ^ 2)) volume 0 A
    exact (hW.abs.mul (continuous_const.mul c)).intervalIntegrable _ _
  --> r : ℝ;  x✝ : r ∈ uIoc 0 A
  --> ⊢ HasSum (fun n => W r * ‖fc n (F r)‖ ^ 2) (2 * π * ∫ (θ : ℝ) in -π..π, W r * ‖F r θ‖ ^ 2)
  · rw [intervalIntegral.integral_const_mul, mul_left_comm]; /-> ⊢ HasSum (fun n => W r * ‖fc n (F r)‖ ^ 2) (W r * (2 * π * ∫ (x : ℝ) in -π..π, ‖F r x‖ ^ 2)) -/ exact (P r).mul_left _

lemma fc_deriv {F F' : ℝ → ℝ → ℂ} (h : Continuous fun p : ℝ × ℝ => F p.1 p.2) (h' : Continuous fun p : ℝ × ℝ => F' p.1 p.2)
    (d : ∀ r θ, HasDerivAt (fun r => F r θ) (F' r θ) r) (m r) : HasDerivAt (fun r => fc m (F r)) (fc m (F' r)) r := by
  have c : Continuous fun p : ℝ × ℝ => Complex.exp (-I * m * p.2) * F p.1 p.2 := Continuous.mul (by fun_prop) h
  have c' : Continuous fun p : ℝ × ℝ => Complex.exp (-I * m * p.2) * F' p.1 p.2 := Continuous.mul (by fun_prop) h'
  obtain ⟨M, hM⟩ := ((isCompact_closedBall r 1).prod (isCompact_uIcc (a := -π) (b := π))).exists_bound_of_continuousOn c'.continuousOn
  --> M : ℝ
  --> hM : ∀ x ∈ Metric.closedBall r 1 ×ˢ uIcc (-π) π, ‖Complex.exp (-I * ↑m * ↑x.2) * F' x.1 x.2‖ ≤ M
  exact (intervalIntegral.hasDerivAt_integral_of_dominated_loc_of_deriv_le (bound := fun _ => M)
    (F := fun r θ => Complex.exp (-I * m * θ) * F r θ) (F' := fun r θ => Complex.exp (-I * m * θ) * F' r θ)
    (Metric.closedBall_mem_nhds r one_pos)
    (.of_forall fun x => (c.comp (f := fun θ => (x, θ)) (by fun_prop)).aestronglyMeasurable)
    ((c.comp (f := fun θ => (r, θ)) (by fun_prop)).intervalIntegrable _ _)
    (c'.comp (f := fun θ => (r, θ)) (by fun_prop)).aestronglyMeasurable
    (.of_forall fun θ hθ x hx => hM (x, θ) ⟨hx, uIoc_subset_uIcc hθ⟩) intervalIntegrable_const
    (.of_forall fun θ _ x _ => (d x θ).const_mul _)).2

lemma fc_parts {F F' : ℝ → ℂ} (d : ∀ θ, HasDerivAt F (F' θ) θ) (c' : Continuous F') (e : F π = F (-π)) (m : ℤ) :
    fc m F' = I * m * fc m F := by
  have D : ∀ θ : ℝ, HasDerivAt (fun θ : ℝ => Complex.exp (-I * m * θ)) (-(I * m) * Complex.exp (-I * m * θ)) θ := fun θ =>
    (((hasDerivAt_id' θ).ofReal_comp.const_mul (-I * m)).cexp).congr_deriv (by simp; /-> θ : ℝ  ⊢ Complex.exp (-(I * ↑m * ↑θ)) * (I * ↑m) = I * ↑m * Complex.exp (-(I * ↑m * ↑θ)) -/ ring)
  have p : Complex.exp (-I * m * (-π : ℝ)) = Complex.exp (-I * m * π) :=
    Complex.exp_eq_exp_iff_exists_int.2 ⟨m, by push_cast; /-> ⊢ -I * ↑m * -↑π = -I * ↑m * ↑π + ↑m * (2 * ↑π * I) -/ ring⟩
  rw [fc, intervalIntegral.integral_mul_deriv_eq_deriv_mul (fun θ _ => D θ) (fun θ _ => d θ)
    (Continuous.intervalIntegrable (by fun_prop) _ _) (c'.intervalIntegrable _ _), e, p]
  --> ⊢ Complex.exp (-I * ↑m * ↑π) * F (-π) - Complex.exp (-I * ↑m * ↑π) * F (-π) - ∫ (x : ℝ) in -π..π, -(I * ↑m) * Complex.exp (-I * ↑m * ↑x) * F x = I * ↑m * fc m F
  simp only [mul_assoc (-(I * m)), intervalIntegral.integral_const_mul, fc]; /-> ⊢ … - -(I * ↑m) * ∫ (x : ℝ) in -π..π, Complex.exp (-I * ↑m * ↑x) * F x = I * ↑m * ∫ (θ : ℝ) in -π..π, Complex.exp (-I * ↑m * ↑θ) * F θ -/ ring

lemma fc_odd {F : ℝ → ℂ} (c : Continuous F) (e : ∀ θ, F (θ + π) = -F θ) {m : ℤ} (hm : Even m) : fc m F = 0 := by
  obtain ⟨k, hk⟩ := hm
  --> k : ℤ;  hk : m = k + k
  have p : ∀ θ : ℝ, Complex.exp (-I * m * (θ + π : ℝ)) = Complex.exp (-I * m * θ) := fun θ =>
    Complex.exp_eq_exp_iff_exists_int.2 ⟨-k, by rw [hk]; push_cast; /-> θ : ℝ  ⊢ -I * (↑k + ↑k) * (↑θ + ↑π) = -I * (↑k + ↑k) * ↑θ + -↑k * (2 * ↑π * I) -/ ring⟩
  have s := intervalIntegral.integral_comp_add_right (a := -π) (b := 0) (fun θ : ℝ => Complex.exp (-I * m * θ) * F θ) π
  --> s : ∫ (x : ℝ) in -π..0, Complex.exp (-I * ↑m * ↑(x + π)) * F (x + π) = ∫ (x : ℝ) in -π + π..0 + π, Complex.exp (-I * ↑m * ↑x) * F x
  simp only [p, e, mul_neg, intervalIntegral.integral_neg, neg_add_cancel, zero_add] at s
  --> s : -∫ (x : ℝ) in -π..0, Complex.exp (-I * ↑m * ↑x) * F x = ∫ (x : ℝ) in 0..π, Complex.exp (-I * ↑m * ↑x) * F x
  rw [fc, ← intervalIntegral.integral_add_adjacent_intervals (b := 0) (Continuous.intervalIntegrable (by fun_prop) _ _)
    (Continuous.intervalIntegrable (by fun_prop) _ _), ← s, add_neg_cancel]

lemma int_add {V} [NormedAddCommGroup V] [NormedSpace ℝ V] {f g : ℝ → V} (hf : Continuous f) (hg : Continuous g) (a b) :
    ∫ x in a..b, f x + g x = (∫ x in a..b, f x) + ∫ x in a..b, g x :=
  intervalIntegral.integral_add (hf.intervalIntegrable _ _) (hg.intervalIntegrable _ _)

lemma int_add2 {f g : ℝ → ℝ → ℝ} (hf : Continuous fun p : ℝ × ℝ => f p.1 p.2) (hg : Continuous fun p : ℝ × ℝ => g p.1 p.2) (a b c d) :
    ∫ x in a..b, ∫ y in c..d, f x y + g x y = (∫ x in a..b, ∫ y in c..d, f x y) + ∫ x in a..b, ∫ y in c..d, g x y := by
  rw [← int_add (intervalIntegral.continuous_parametric_intervalIntegral_of_continuous' hf _ _)
    (intervalIntegral.continuous_parametric_intervalIntegral_of_continuous' hg _ _)]
  --> ⊢ … = ∫ (x : ℝ) in a..b, (∫ (t : ℝ) in c..d, f x t) + ∫ (t : ℝ) in c..d, g x t
  congr 1; funext x
  --> x : ℝ  ⊢ ∫ (y : ℝ) in c..d, f x y + g x y = (∫ (t : ℝ) in c..d, f x t) + ∫ (t : ℝ) in c..d, g x t
  exact int_add (hf.comp (f := fun y => (x, y)) (by fun_prop)) (hg.comp (f := fun y => (x, y)) (by fun_prop)) _ _

theorem plane_lower (hs : ContDiff ℝ (⊤ : ℕ∞) φ) (hc : HasCompactSupport φ) (hO : O ^ 2 = 4 * (b ^ 2 + w))
    (h : ∀ m : ℤ, (Even m ∧ ∀ p, φ (-p) = -φ p) ∨
      ∃ (l : ℕ) (lam : ℝ), |(m : ℝ)| ≤ l ∧ Pos l O Z lam ∧ E ≤ O * (|(m : ℝ)| + 1) + 2 * b * m + lam) :
    0 ≤ ∫ p, dens b w Z E φ p := by
  have c0 := hs.continuous
  --> c0 : Continuous φ
  have c1 := hs.continuous_fderiv (by simp)
  --> c1 : Continuous (fderiv ℝ φ)
  have cU : Continuous fun p : ℝ × ℝ => φ (pt p.1 p.2) := by unfold pt; /-> ⊢ Continuous fun p => φ (p.1 * cos p.2, p.1 * sin p.2) -/ fun_prop
  have cR : Continuous fun p : ℝ × ℝ => dRad φ p.1 p.2 :=
    (c1.comp (f := fun p : ℝ × ℝ => pt p.1 p.2) (by unfold pt; fun_prop)).clm_apply (by fun_prop)
  have cD : Continuous fun p : ℝ × ℝ => dTan φ p.1 p.2 :=
    (c1.comp (f := fun p : ℝ × ℝ => pt p.1 p.2) (by unfold pt; fun_prop)).clm_apply (by fun_prop)
  set T : ℝ → ℝ → ℂ := fun r θ => -I * dTan φ r θ + (b * r : ℝ) * φ (pt r θ) with hT
  have cT : Continuous fun p : ℝ × ℝ => T p.1 p.2 := (continuous_const.mul cD).add (Continuous.mul (by fun_prop) cU)
  obtain ⟨A, A0, out⟩ : ∃ A, 0 ≤ A ∧ ∀ r θ, A ≤ r → pt r θ ∉ tsupport φ := by
    obtain ⟨M, hM⟩ := hc.isCompact.exists_bound_of_continuousOn (f := fun p : ℝ × ℝ => p.1 ^ 2 + p.2 ^ 2) (by fun_prop)
    --> M : ℝ;  hM : ∀ x ∈ tsupport φ, ‖x.1 ^ 2 + x.2 ^ 2‖ ≤ M
    refine ⟨|M| + 1, by positivity, fun r θ hr hp => ?_⟩
    --> r θ : ℝ;  hr : |M| + 1 ≤ r;  hp : pt r θ ∈ tsupport φ  ⊢ False
    have := hM _ hp
    --> this : ‖(pt r θ).1 ^ 2 + (pt r θ).2 ^ 2‖ ≤ M
    rw [pt_sq, norm_of_nonneg (sq_nonneg r)] at this
    --> this : r ^ 2 ≤ M
    nlinarith [abs_nonneg M, le_abs_self M]
  have g1 : Continuous fun p : ℝ × ℝ => p.1 * ‖dRad φ p.1 p.2‖ ^ 2 := continuous_fst.mul (cR.norm.pow 2)
  have g2 : Continuous fun p : ℝ × ℝ => p.1 * ‖T p.1 p.2‖ ^ 2 := continuous_fst.mul (cT.norm.pow 2)
  have g3 : Continuous fun p : ℝ × ℝ => (w * p.1 ^ 3 + Z - E * p.1) * ‖φ (pt p.1 p.2)‖ ^ 2 :=
    Continuous.mul (by fun_prop) (cU.norm.pow 2)
  rw [polar (G := fun r θ => r * ‖dRad φ r θ‖ ^ 2 + r * ‖T r θ‖ ^ 2 + (w * r ^ 3 + Z - E * r) * ‖φ (pt r θ)‖ ^ 2) A0
    ((g1.add g2).add g3) (fun r θ hr => dens_polar b w Z E φ θ hr) (fun r θ hr => by
      --> r θ : ℝ;  hr : A < r
      --> ⊢ r * ‖dRad φ r θ‖ ^ 2 + r * ‖T r θ‖ ^ 2 + (w * r ^ 3 + Z - E * r) * ‖φ (pt r θ)‖ ^ 2 = 0
      simp [hT, dRad, dTan, image_eq_zero_of_notMem_tsupport (out r θ hr.le), fderiv_of_notMem_tsupport ℝ (out r θ hr.le)]),
    int_add2 (f := fun r θ => r * ‖dRad φ r θ‖ ^ 2 + r * ‖T r θ‖ ^ 2) (g1.add g2) g3, int_add2 g1 g2]
  --> ⊢ 0 ≤ ((∫ (x : ℝ) in 0..A, ∫ (y : ℝ) in -π..π, x * ‖dRad φ x y‖ ^ 2) + ∫ (x : ℝ) in 0..A, ∫ (y : ℝ) in -π..π, x * ‖T x y‖ ^ 2) + ∫ (x : ℝ) in 0..A, ∫ (y : ℝ) in -π..π, (w * x ^ 3 + Z - E * x) * ‖φ (pt x y)‖ ^ 2
  have H := ((parseval2 cR continuous_id' A).add (parseval2 cT continuous_id' A)).add
    (parseval2 (F := fun r θ => φ (pt r θ)) cU (W := fun r => w * r ^ 3 + Z - E * r) (by fun_prop) A)
  --> H : HasSum (fun b => ((∫ (r : ℝ) in 0..A, r * ‖fc b (dRad φ r)‖ ^ 2) + ∫ (r : ℝ) in 0..A, r * ‖fc b (T r)‖ ^ 2) + ∫ (r : ℝ) in 0..A, (w * r ^ 3 + Z - E * r) * ‖fc b fun θ => φ (pt r θ)‖ ^ 2) (((2 * π * ∫ (r : ℝ) in 0..A, ∫ (θ : ℝ) in -π..π, r * ‖dRad φ r θ‖ ^ 2) + 2 * π * ∫ (r : ℝ) in 0..A, ∫ (θ : ℝ) in -π..π, r * ‖T r θ‖ ^ 2) + 2 * π * ∫ (r : ℝ) in 0..A, ∫ (θ : ℝ) in -π..π, (w * r ^ 3 + Z - E * r) * ‖φ (pt r θ)‖ ^ 2)
  rw [← mul_add, ← mul_add] at H
  --> H : HasSum … (2 * π * (((∫ (r : ℝ) in 0..A, …) + …) + …))
  refine nonneg_of_mul_nonneg_right (H.nonneg fun m => ?_) two_pi_pos
  --> m : ℤ
  --> ⊢ 0 ≤ ((∫ (r : ℝ) in 0..A, r * ‖fc m (dRad φ r)‖ ^ 2) + ∫ (r : ℝ) in 0..A, r * ‖fc m (T r)‖ ^ 2) + ∫ (r : ℝ) in 0..A, (w * r ^ 3 + Z - E * r) * ‖fc m fun θ => φ (pt r θ)‖ ^ 2
  have k1 := fc_cont cR m
  --> k1 : Continuous fun r => fc m (dRad φ r)
  have k2 := fc_cont cT m
  --> k2 : Continuous fun r => fc m (T r)
  have k3 := fc_cont (F := fun r θ => φ (pt r θ)) cU m
  --> k3 : Continuous fun r => fc m fun θ => φ (pt r θ)
  have sU : ∀ r, Continuous fun θ => φ (pt r θ) := fun r => cU.comp (f := fun y => (r, y)) (by fun_prop)
  have sD : ∀ r, Continuous fun θ => dTan φ r θ := fun r => cD.comp (f := fun y => (r, y)) (by fun_prop)
  have j1 : Continuous fun r => r * ‖fc m (dRad φ r)‖ ^ 2 := continuous_id'.mul (k1.norm.pow 2)
  have j2 : Continuous fun r => r * ‖fc m (T r)‖ ^ 2 := continuous_id'.mul (k2.norm.pow 2)
  rw [← int_add j1 j2, ← int_add (j1.fun_add j2) (Continuous.fun_mul (by fun_prop) (k3.norm.fun_pow 2))]
  --> ⊢ 0 ≤ ∫ (x : ℝ) in 0..A, x * ‖fc m (dRad φ x)‖ ^ 2 + x * ‖fc m (T x)‖ ^ 2 + (w * x ^ 3 + Z - E * x) * ‖fc m fun θ => φ (pt x θ)‖ ^ 2
  rcases h m with ⟨ev, odd⟩ | ⟨l, lam, hl, hP, hE⟩
  --> ev : Even m;  odd : ∀ (p : ℝ × ℝ), φ (-p) = -φ p
  · refine intervalIntegral.integral_nonneg A0 fun r hr => ?_
    --> r : ℝ;  hr : r ∈ Icc 0 A
    --> ⊢ 0 ≤ r * ‖fc m (dRad φ r)‖ ^ 2 + r * ‖fc m (T r)‖ ^ 2 + (w * r ^ 3 + Z - E * r) * ‖fc m fun θ => φ (pt r θ)‖ ^ 2
    rw [fc_odd (sU r) (fun θ => by rw [← odd]; simp [pt]) ev]
    --> ⊢ 0 ≤ r * ‖fc m (dRad φ r)‖ ^ 2 + r * ‖fc m (T r)‖ ^ 2 + (w * r ^ 3 + Z - E * r) * ‖0‖ ^ 2
    have := hr.1
    --> this : 0 ≤ r
    simp; /-> ⊢ 0 ≤ r * ‖fc m (dRad φ r)‖ ^ 2 + r * ‖fc m (T r)‖ ^ 2 -/ positivity
  --> l : ℕ;  lam : ℝ;  hl : |↑m| ≤ ↑l;  hP : Pos l O Z lam;  hE : E ≤ O * (|↑m| + 1) + 2 * b * ↑m + lam
  refine radial_lower hP hl hO hE A0 (fc_deriv (F := fun r θ => φ (pt r θ)) cU cR (has_dRad hs) m) k1 k2 (fun r => ?_) ?_
  --> r : ℝ  ⊢ ↑r * fc m (T r) = ↑(↑m + b * r ^ 2) * fc m fun θ => φ (pt r θ)
  · have p := fc_parts (has_dTan hs r) (continuous_const.mul (sD r)) (by simp [pt]) m
    --> p : (fc m fun θ => ↑r * dTan φ r θ) = I * ↑m * fc m fun θ => φ (pt r θ)
    have e1 : fc m (fun θ => r * dTan φ r θ) = r * fc m (dTan φ r) := by
      simp only [fc, mul_left_comm _ (r : ℂ), intervalIntegral.integral_const_mul]
    have e2 : fc m (T r) = -I * fc m (dTan φ r) + (b * r : ℝ) * fc m fun θ => φ (pt r θ) := by
      simp only [fc, ← intervalIntegral.integral_const_mul]
      --> ⊢ ∫ (θ : ℝ) in -π..π, Complex.exp (-I * ↑m * ↑θ) * T r θ = (∫ (x : ℝ) in -π..π, -I * (Complex.exp (-I * ↑m * ↑x) * dTan φ r x)) + ∫ (x : ℝ) in -π..π, ↑(b * r) * (Complex.exp (-I * ↑m * ↑x) * φ (pt r x))
      rw [← int_add (continuous_const.fun_mul (Continuous.fun_mul (by fun_prop) (sD r)))
        (continuous_const.fun_mul (Continuous.fun_mul (by fun_prop) (sU r)))]
      --> ⊢ … = ∫ (x : ℝ) in -π..π, … + …
      congr 1; funext θ; simp only [hT]; /-> θ : ℝ  ⊢ Complex.exp (-I * ↑m * ↑θ) * (-I * dTan φ r θ + ↑(b * r) * φ (pt r θ)) = -I * (Complex.exp (-I * ↑m * ↑θ) * dTan φ r θ) + ↑(b * r) * (Complex.exp (-I * ↑m * ↑θ) * φ (pt r θ)) -/ ring
    rw [e1] at p
    --> p : ↑r * fc m (dTan φ r) = I * ↑m * fc m fun θ => φ (pt r θ)
    rw [e2]; push_cast
    --> ⊢ ↑r * (-I * fc m (dTan φ r) + ↑b * ↑r * fc m fun θ => φ (pt r θ)) = (↑m + ↑b * ↑r ^ 2) * fc m fun θ => φ (pt r θ)
    linear_combination (-I) * p - (m * fc m fun θ => φ (pt r θ)) * Complex.I_sq
  --> ⊢ (fc m fun θ => φ (pt A θ)) = 0
  · simp [fc, fun θ => image_eq_zero_of_notMem_tsupport (out A θ le_rfl)]

/-- Smoothing a radial trial function at the origin and at its node. -/
lemma smoothing {G : ℝ × ℝ × ℝ → ℝ} (cG : Continuous G) {U : ℝ → ℝ} (hU : ContDiff ℝ (⊤ : ℕ∞) U) {z : ℝ} (z0 : 0 < z)
    (Uz : U z = 0) (neg : ∫ r in 0..z, G (r, U r, deriv U r) < 0) :
    ∃ g k : ℝ → ℝ, ContDiff ℝ (⊤ : ℕ∞) g ∧ Continuous k ∧ (∀ r, HasDerivAt g (k r) r) ∧ (∃ η, 0 < η ∧ ∀ r, r < η → g r = g 0) ∧
      (∀ r, z < r → g r = 0 ∧ k r = 0) ∧ ∫ r in 0..z, G (r, g r, k r) < 0 := by
  obtain ⟨dU, sU⟩ := contDiff_infty_iff_deriv.1 hU
  --> dU : Differentiable ℝ U;  sU : ContDiff ℝ (↑⊤) (deriv U)
  set k : ℝ → ℝ → ℝ := fun n r => deriv U r * (smoothTransition (n * r - 1) * smoothTransition (n * (z - r))) with hk
  set g : ℝ → ℝ → ℝ := fun n r => ∫ x in z..r, k n x with hg
  have sk : ∀ n, ContDiff ℝ (⊤ : ℕ∞) (k n) := fun n =>
    sU.mul ((smoothTransition.contDiff.comp (by fun_prop)).mul (smoothTransition.contDiff.comp (by fun_prop)))
  have ck := fun n => (sk n).continuous
  --> ck : ∀ (n : ℝ), Continuous (k n)
  have dg : ∀ n r, HasDerivAt (g n) (k n r) r := fun n r => ((ck n).integral_hasStrictDerivAt z r).hasDerivAt
  have sg : ∀ n, ContDiff ℝ (⊤ : ℕ∞) (g n) := fun n => contDiff_infty_iff_deriv.2
    ⟨fun r => (dg n r).differentiableAt, by rw [funext fun r => (dg n r).deriv]; /-> n : ℝ  ⊢ ContDiff ℝ (↑⊤) (k n) -/ exact sk n⟩
  obtain ⟨M, hM⟩ := (isCompact_Icc (a := 0) (b := z)).exists_bound_of_continuousOn sU.continuous.continuousOn
  --> M : ℝ;  hM : ∀ x ∈ Icc 0 z, ‖deriv U x‖ ≤ M
  have M0 : 0 ≤ M := (norm_nonneg _).trans (hM 0 ⟨le_rfl, z0.le⟩)
  have bk : ∀ n, ∀ r ∈ Icc 0 z, ‖k n r‖ ≤ M := fun n r hr => by
    --> n r : ℝ;  hr : r ∈ Icc 0 z  ⊢ ‖k n r‖ ≤ M
    simp only [hk, norm_mul, norm_of_nonneg (smoothTransition.nonneg _)]
    --> ⊢ ‖deriv U r‖ * ((n * r - 1).smoothTransition * (n * (z - r)).smoothTransition) ≤ M
    exact (mul_le_of_le_one_right (norm_nonneg _) (mul_le_one₀ (smoothTransition.le_one _)
      (smoothTransition.nonneg _) (smoothTransition.le_one _))).trans (hM r hr)
  have sub : ∀ r ∈ Icc 0 z, ∀ x ∈ uIoc z r, x ∈ Ioc 0 z := fun r hr x hx => by
    --> r : ℝ;  hr : r ∈ Icc 0 z;  x : ℝ;  hx : x ∈ uIoc z r  ⊢ x ∈ Ioc 0 z
    rw [uIoc_of_ge hr.2] at hx; /-> hx : x ∈ Ioc r z -/ exact ⟨hr.1.trans_lt hx.1, hx.2⟩
  have bg : ∀ n, ∀ r ∈ Icc 0 z, ‖g n r‖ ≤ M * z := fun n r hr =>
    (intervalIntegral.norm_integral_le_of_norm_le_const fun x hx => bk n x (Ioc_subset_Icc_self (sub r hr x hx))).trans
      (mul_le_mul_of_nonneg_left (abs_le.2 ⟨by linarith [hr.1], by linarith [hr.2]⟩) M0)
  have tk : ∀ r ∈ Ioc 0 z, r ≠ z → Tendsto (fun n => k n r) atTop (𝓝 (deriv U r)) := fun r hr ne => by
    --> r : ℝ;  hr : r ∈ Ioc 0 z;  ne : r ≠ z  ⊢ Tendsto (fun n => k n r) atTop (𝓝 (deriv U r))
    have rz := sub_pos.2 (hr.2.lt_of_ne ne)
    --> rz : 0 < z - r
    refine tendsto_const_nhds.congr' ?_
    --> ⊢ (fun x => deriv U r) =ᶠ[atTop] fun n => k n r
    filter_upwards [eventually_ge_atTop (2 / r), eventually_ge_atTop (1 / (z - r))] with n a b
    --> n : ℝ;  a : 2 / r ≤ n;  b : 1 / (z - r) ≤ n  ⊢ deriv U r = k n r
    rw [div_le_iff₀ hr.1] at a; rw [div_le_iff₀ rz] at b
    --> a : 2 ≤ n * r;  b : 1 ≤ n * (z - r)
    simp [hk, smoothTransition.one_of_one_le b, smoothTransition.one_of_one_le (by linarith : 1 ≤ n * r - 1)]
  have tg : ∀ r ∈ Icc 0 z, Tendsto (fun n => g n r) atTop (𝓝 (U r)) := fun r hr => by
    --> r : ℝ;  hr : r ∈ Icc 0 z  ⊢ Tendsto (fun n => g n r) atTop (𝓝 (U r))
    rw [show U r = ∫ x in z..r, deriv U x by
      rw [intervalIntegral.integral_deriv_eq_sub (fun x _ => dU x) (sU.continuous.intervalIntegrable _ _), Uz, sub_zero]]
    --> ⊢ Tendsto (fun n => g n r) atTop (𝓝 (∫ (x : ℝ) in z..r, deriv U x))
    exact intervalIntegral.tendsto_integral_filter_of_dominated_convergence (fun _ => M)
      (.of_forall fun n => (ck n).aestronglyMeasurable)
      (.of_forall fun n => .of_forall fun x hx => bk n x (Ioc_subset_Icc_self (sub r hr x hx))) intervalIntegrable_const
      ((volume.ae_ne z).mono fun x ne hx => tk x (sub r hr x hx) ne)
  obtain ⟨B, hB⟩ := ((isCompact_Icc (a := 0) (b := z)).prod ((isCompact_closedBall (0 : ℝ) (M * z)).prod
    (isCompact_closedBall (0 : ℝ) M))).exists_bound_of_continuousOn cG.continuousOn
  --> B : ℝ;  hB : ∀ x ∈ Icc 0 z ×ˢ Metric.closedBall 0 (M * z) ×ˢ Metric.closedBall 0 M, ‖G x‖ ≤ B
  have T : Tendsto (fun n => ∫ r in 0..z, G (r, g n r, k n r)) atTop (𝓝 (∫ r in 0..z, G (r, U r, deriv U r))) := by
    refine intervalIntegral.tendsto_integral_filter_of_dominated_convergence (fun _ => B)
      (.of_forall fun n => (cG.comp (continuous_id'.prodMk ((sg n).continuous.prodMk (ck n)))).aestronglyMeasurable)
      (.of_forall fun n => .of_forall fun x hx => ?_) intervalIntegrable_const ((volume.ae_ne z).mono fun x ne hx => ?_)
    --> n x : ℝ;  hx : x ∈ uIoc 0 z  ⊢ ‖G (x, g n x, k n x)‖ ≤ B
    all_goals rw [uIoc_of_le z0.le] at hx; have hy := Ioc_subset_Icc_self hx
    --> hx : x ∈ Ioc 0 z;  hy : x ∈ Icc 0 z
    · exact hB _ ⟨hy, mem_closedBall_zero_iff.2 (bg n x hy), mem_closedBall_zero_iff.2 (bk n x hy)⟩
    --> ne : x ≠ z;  hx : x ∈ Ioc 0 z;  hy : x ∈ Icc 0 z
    --> ⊢ Tendsto (fun n => G (x, g n x, k n x)) atTop (𝓝 (G (x, U x, deriv U x)))
    · exact (cG.tendsto _).comp (tendsto_const_nhds.prodMk_nhds ((tg x hy).prodMk_nhds (tk x hx ne)))
  obtain ⟨n, hn, n0⟩ := ((T.eventually (gt_mem_nhds neg)).and (eventually_gt_atTop 0)).exists
  --> n : ℝ;  hn : ∫ (r : ℝ) in 0..z, G (r, g n r, k n r) < 0;  n0 : 0 < n
  have k0 : ∀ r, r < 1 / n → k n r = 0 := fun r hr => by
    --> r : ℝ;  hr : r < 1 / n  ⊢ k n r = 0
    rw [lt_div_iff₀ n0] at hr
    --> hr : r * n < 1
    simp [hk, smoothTransition.zero_of_nonpos (by linarith : n * r - 1 ≤ 0)]
  have kz : ∀ r, z < r → k n r = 0 := fun r hr => by
    --> r : ℝ;  hr : z < r  ⊢ k n r = 0
    simp [hk, smoothTransition.zero_of_nonpos (by nlinarith : n * (z - r) ≤ 0)]
  have flat : ∀ r, r < 1 / n → g n r = g n (1 / n) := fun r hr => by
    --> r : ℝ;  hr : r < 1 / n  ⊢ g n r = g n (1 / n)
    obtain ⟨x, -, hx, e⟩ := mvt hr (sg n).continuous.continuousOn fun x _ => dg n x
    --> x : ℝ;  hx : x < 1 / n;  e : g n (1 / n) - g n r = k n x * (1 / n - r)
    rw [k0 x hx] at e; /-> e : g n (1 / n) - g n r = 0 * (1 / n - r) -/ linarith
  refine ⟨g n, k n, sg n, ck n, dg n, ⟨1 / n, by positivity, fun r hr => by rw [flat r hr, flat 0 (by positivity)]⟩,
    fun r hr => ⟨?_, kz r hr⟩, hn⟩
  --> r : ℝ;  hr : z < r  ⊢ g n r = 0
  obtain ⟨x, hx, -, e⟩ := mvt hr (sg n).continuous.continuousOn fun x _ => dg n x
  --> x : ℝ;  hx : z < x;  e : g n r - g n z = k n x * (r - z)
  rw [kz x hx, show g n z = 0 from intervalIntegral.integral_same] at e; /-> e : g n r - 0 = 0 * (r - z) -/ linarith

lemma mul_pow_pred (l : ℕ) (r : ℝ) : r * (l * r ^ (l - 1)) = l * r ^ l := by
  cases l <;> simp [pow_succ]; ring

/-- A solution with a node gives a trial function of lower energy. -/
theorem plane_upper {l : ℕ} {lam : ℝ} (hN : Node l O Z lam) (hO : O ^ 2 = 4 * (b ^ 2 + w))
    (hE : O * (l + 1) - 2 * b * l + lam < E) : ∃ φ : ℝ × ℝ → ℂ, ContDiff ℝ (⊤ : ℕ∞) φ ∧ HasCompactSupport φ ∧
      (∀ p, φ (-p) = (-1) ^ l * φ p) ∧ ∫ p, dens b w Z E φ p < 0 := by
  obtain ⟨f, h, z', z1, z2⟩ := hN
  --> f : ℝ → ℝ;  h : Sol l O Z lam f;  z' : ℝ;  z1 : 0 < z';  z2 : f z' = 0
  obtain ⟨z, z0, fz, fp⟩ := h.first_zero fun H => (H z' z1.le).ne' z2
  --> z : ℝ;  z0 : 0 < z;  fz : f z = 0;  fp : ∀ (x : ℝ), 0 ≤ x → x < z → 0 < f x
  set G : ℝ × ℝ × ℝ → ℝ := fun q => q.1 * (l * q.1 ^ (l - 1) * q.2.1 + q.1 ^ l * q.2.2) ^ 2
    + q.1 * ((b * q.1 * q.1 ^ l - l * q.1 ^ (l - 1)) * q.2.1) ^ 2 + (w * q.1 ^ 3 + Z - E * q.1) * (q.1 ^ l * q.2.1) ^ 2 with hG
  have cG : Continuous G := by fun_prop
  have c0 := h.smooth.continuous
  --> c0 : Continuous f
  have c1 := h.smooth'.continuous
  --> c1 : Continuous (deriv f)
  have sU : ContDiff ℝ (⊤ : ℕ∞) fun r => gauss (O / 2) r * f r := ContDiff.mul (by unfold gauss; fun_prop) h.smooth
  obtain ⟨g, k, sg, ck, dg, ⟨η, η0, flat⟩, out, neg⟩ := smoothing cG sU z0 (by simp [fz]) (by
    --> ⊢ ∫ (r : ℝ) in 0..z, G (r, gauss (O / 2) r * f r, deriv (fun r => gauss (O / 2) r * f r) r) < 0
    simp only [fun r => ((gauss_deriv (O / 2) r).fun_mul (h.d1 r)).deriv]
    --> ⊢ ∫ (r : ℝ) in 0..z, G (r, gauss (O / 2) r * f r, -(O / 2) * r * gauss (O / 2) r * f r + gauss (O / 2) r * deriv f r) < 0
    have δ0 := sub_pos.2 hE
    --> δ0 : 0 < E - (O * (↑l + 1) - 2 * b * ↑l + lam)
    have P : 0 < ∫ r in 0..z, (E - (O * (l + 1) - 2 * b * l + lam)) * r * (r ^ l * gauss (O / 2) r * f r) ^ 2 :=
      intervalIntegral.intervalIntegral_pos_of_pos_on (Continuous.intervalIntegrable (by fun_prop) _ _) (fun r hr => by
        --> r : ℝ;  hr : r ∈ Ioo 0 z
        --> ⊢ 0 < (E - (O * (↑l + 1) - 2 * b * ↑l + lam)) * r * (r ^ l * gauss (O / 2) r * f r) ^ 2
        have := fp r hr.1.le hr.2; have := gauss_pos (O / 2) r; have := hr.1; positivity) z0
    refine (lt_add_of_pos_right _ P).trans_eq ?_
    --> ⊢ (∫ (r : ℝ) in 0..z, …) + ∫ (r : ℝ) in 0..z, (E - (O * (↑l + 1) - 2 * b * ↑l + lam)) * r * (r ^ l * gauss (O / 2) r * f r) ^ 2 = 0
    rw [← int_add (by fun_prop) (by fun_prop), intervalIntegral.integral_eq_sub_of_hasDerivAt_of_le z0.le
      (f := fun r => (r ^ l * gauss (O / 2) r) ^ 2 * f r * ((l - O / 2 * r ^ 2) * f r + r * deriv f r))
      (by fun_prop) (fun r hr => ?_) (Continuous.intervalIntegrable (by fun_prop) _ _)]
    --> ⊢ (z ^ l * gauss (O / 2) z) ^ 2 * f z * ((↑l - O / 2 * z ^ 2) * f z + z * deriv f z) - (0 ^ l * gauss (O / 2) 0) ^ 2 * f 0 * ((↑l - O / 2 * 0 ^ 2) * f 0 + 0 * deriv f 0) = 0
    · cases l <;> simp [fz]
    --> r : ℝ;  hr : r ∈ Ioo 0 z
    --> ⊢ HasDerivAt (fun r => (r ^ l * gauss (O / 2) r) ^ 2 * f r * ((↑l - O / 2 * r ^ 2) * f r + r * deriv f r)) (… + …) r
    have r0 := hr.1.ne'
    --> r0 : r ≠ 0
    refine (((((pow_deriv l r0).fun_mul (gauss_deriv (O / 2) r)).fun_pow 2).fun_mul (h.d1 r)).fun_mul
      (((((hasDerivAt_pow 2 r).const_mul (O / 2)).const_sub (l : ℝ)).fun_mul (h.d1 r)).fun_add
      ((hasDerivAt_id' r).fun_mul (h.d2 r)))).congr_deriv ?_
    --> ⊢ (↑2 * (r ^ l * gauss (O / 2) r) ^ (2 - 1) * (↑l * r ^ l / r * gauss (O / 2) r + r ^ l * (-(O / 2) * r * gauss (O / 2) r)) * f r + (r ^ l * gauss (O / 2) r) ^ 2 * deriv f r) * … + (r ^ l * gauss (O / 2) r) ^ 2 * f r * (-(O / 2 * (↑2 * r ^ (2 - 1))) * f r + (↑l - O / 2 * r ^ 2) * deriv f r + (1 * deriv f r + r * deriv (deriv f) r)) = … + …
    have o : r * deriv (deriv f) r = (Z - lam * r) * f r - (2 * l + 1 - O * r ^ 2) * deriv f r := by
      linear_combination h.ode r
    have e : l * r ^ (l - 1) = l * r ^ l / r := by rw [← mul_pow_pred l r]; /-> ⊢ ↑l * r ^ (l - 1) = r * (↑l * r ^ (l - 1)) / r -/ field_simp
    simp only [hG]
    --> ⊢ … = r * (↑l * r ^ (l - 1) * (gauss (O / 2) r * f r) + r ^ l * (… + gauss (O / 2) r * deriv f r)) ^ 2 + r * ((b * r * r ^ l - ↑l * r ^ (l - 1)) * (gauss (O / 2) r * f r)) ^ 2 + (w * r ^ 3 + Z - E * r) * (r ^ l * (gauss (O / 2) r * f r)) ^ 2 + …
    rw [o, e, show w = O ^ 2 / 4 - b ^ 2 by linarith]
    --> ⊢ … + (r ^ l * gauss (O / 2) r) ^ 2 * f r * (… + (1 * deriv f r + ((Z - lam * r) * f r - (2 * ↑l + 1 - O * r ^ 2) * deriv f r))) = r * (↑l * r ^ l / r * (gauss (O / 2) r * f r) + …) ^ 2 + r * ((b * r * r ^ l - ↑l * r ^ l / r) * (gauss (O / 2) r * f r)) ^ 2 + ((O ^ 2 / 4 - b ^ 2) * r ^ 3 + Z - E * r) * … + …
    push_cast; field_simp; ring)
  --> g k : ℝ → ℝ;  sg : ContDiff ℝ (↑⊤) g;  ck : Continuous k;  dg : ∀ (r : ℝ), HasDerivAt g (k r) r
  --> η : ℝ;  η0 : 0 < η;  flat : ∀ r < η, g r = g 0;  out : ∀ (r : ℝ), z < r → g r = 0 ∧ k r = 0
  --> neg : ∫ (r : ℝ) in 0..z, G (r, g r, k r) < 0
  set φ : ℝ × ℝ → ℂ := fun p => (p.1 - I * p.2) ^ l * (g √(p.1 ^ 2 + p.2 ^ 2) : ℝ) with hφ
  have oR : ContDiff ℝ (⊤ : ℕ∞) fun x : ℝ => (x : ℂ) := Complex.ofRealCLM.contDiff
  have hs : ContDiff ℝ (⊤ : ℕ∞) φ := by
    refine (((oR.comp contDiff_fst).sub (contDiff_const.mul (oR.comp contDiff_snd))).pow l).mul
      (oR.comp (contDiff_iff_contDiffAt.2 fun p => ?_))
    --> p : ℝ × ℝ  ⊢ ContDiffAt ℝ (↑⊤) (fun p => g √(p.1 ^ 2 + p.2 ^ 2)) p
    by_cases p0 : p.1 ^ 2 + p.2 ^ 2 = 0
    --> p0 : p.1 ^ 2 + p.2 ^ 2 = 0
    · refine (contDiffAt_const (c := g 0)).congr_of_eventuallyEq ?_
      --> ⊢ (fun p => g √(p.1 ^ 2 + p.2 ^ 2)) =ᶠ[𝓝 p] fun x => g 0
      have c : Continuous fun p : ℝ × ℝ => √(p.1 ^ 2 + p.2 ^ 2) := by fun_prop
      exact ((c.tendsto p).eventually (gt_mem_nhds (by simpa [p0] using η0))).mono fun q hq => flat _ hq
    --> p0 : ¬p.1 ^ 2 + p.2 ^ 2 = 0
    · exact sg.contDiffAt.comp p (ContDiffAt.sqrt (by fun_prop) p0)
  have pol : ∀ r θ : ℝ, 0 < r → φ (pt r θ) = Complex.exp (-I * l * θ) * (r ^ l * g r : ℝ) := fun r θ hr => by
    --> r θ : ℝ;  hr : 0 < r  ⊢ φ (pt r θ) = Complex.exp (-I * ↑l * ↑θ) * ↑(r ^ l * g r)
    simp only [hφ, pt_sq, sqrt_sq hr.le]
    --> ⊢ (↑(pt r θ).1 - I * ↑(pt r θ).2) ^ l * ↑(g r) = Complex.exp (-I * ↑l * ↑θ) * ↑(r ^ l * g r)
    rw [show -I * l * θ = l * (-θ * I) by ring, Complex.exp_nat_mul, Complex.exp_mul_I]
    --> ⊢ … = (Complex.cos (-↑θ) + Complex.sin (-↑θ) * I) ^ l * ↑(r ^ l * g r)
    push_cast; rw [← mul_assoc, ← mul_pow]; congr 2; simp [pt]; /-> ⊢ ↑r * Complex.cos ↑θ - I * (↑r * Complex.sin ↑θ) = (Complex.cos ↑θ + -(Complex.sin ↑θ * I)) * ↑r -/ ring
  refine ⟨φ, hs, HasCompactSupport.intro (isCompact_closedBall 0 z) fun p hp => ?_, fun p => ?_, ?_⟩
  --> p : ℝ × ℝ;  hp : p ∉ Metric.closedBall 0 z  ⊢ φ p = 0
  · have : z < √(p.1 ^ 2 + p.2 ^ 2) := (not_le.1 (mt mem_closedBall_zero_iff.2 hp)).trans_le
      (max_le (abs_le_sqrt (by nlinarith)) (abs_le_sqrt (by nlinarith)))
    simp [hφ, (out _ this).1]
  --> p : ℝ × ℝ  ⊢ φ (-p) = (-1) ^ l * φ p
  · simp only [hφ, Prod.fst_neg, Prod.snd_neg, neg_sq, ← mul_assoc, ← mul_pow]; congr 2; push_cast; /-> ⊢ -↑p.1 - I * -↑p.2 = -1 * (↑p.1 - I * ↑p.2) -/ ring
  --> ⊢ ∫ (p : ℝ × ℝ), dens b w Z E φ p < 0
  rw [polar (G := fun r _ => G (r, g r, k r)) z0.le
    (cG.comp (continuous_fst.prodMk ((sg.continuous.comp continuous_fst).prodMk (ck.comp continuous_fst))))
    (fun r θ hr => ?_) (fun r θ hr => by simp [hG, out r hr])]
  --> ⊢ ∫ (r : ℝ) in 0..z, ∫ (θ : ℝ) in -π..π, G (r, g r, k r) < 0
  · simp only [intervalIntegral.integral_const, smul_eq_mul, intervalIntegral.integral_const_mul]
    --> ⊢ (π - -π) * ∫ (x : ℝ) in 0..z, G (x, g x, k x) < 0
    exact mul_neg_of_pos_of_neg (by linarith [pi_pos]) neg
  --> r θ : ℝ;  hr : 0 < r  ⊢ r * dens b w Z E φ (pt r θ) = G (r, g r, k r)
  have e1 := (has_dRad hs r θ).unique ((((hasDerivAt_pow l r).fun_mul (dg r)).ofReal_comp.const_mul
    (Complex.exp (-I * l * θ))).congr_of_eventuallyEq ((lt_mem_nhds hr).mono fun x hx => pol x θ hx))
  --> e1 : dRad φ r θ = Complex.exp (-I * ↑l * ↑θ) * ↑(↑l * r ^ (l - 1) * g r + r ^ l * k r)
  have e2 := (has_dTan hs r θ).unique ((((hasDerivAt_id' θ).ofReal_comp.const_mul (-I * l)).cexp.mul_const
    ((r ^ l * g r : ℝ) : ℂ)).congr_of_eventuallyEq (.of_forall fun x => pol r x hr))
  --> e2 : ↑r * dTan φ r θ = Complex.exp (-I * ↑l * ↑θ) * (-I * ↑l * ↑1) * ↑(r ^ l * g r)
  have e3 : -I * dTan φ r θ + (b * r : ℝ) * φ (pt r θ) = Complex.exp (-I * l * θ) * ((b * r * r ^ l - l * r ^ (l - 1)) * g r : ℝ) := by
    apply mul_left_cancel₀ (Complex.ofReal_ne_zero.2 hr.ne')
    --> ⊢ ↑r * (-I * dTan φ r θ + ↑(b * r) * φ (pt r θ)) = ↑r * (Complex.exp (-I * ↑l * ↑θ) * …)
    have e := congrArg Complex.ofReal (mul_pow_pred l r)
    --> e : ↑(r * (↑l * r ^ (l - 1))) = ↑(↑l * r ^ l)
    rw [pol r θ hr]; push_cast at e e2 ⊢
    --> e : ↑r * (↑l * ↑r ^ (l - 1)) = ↑l * ↑r ^ l
    --> e2 : ↑r * dTan φ r θ = Complex.exp (-I * ↑l * ↑θ) * (-I * ↑l * 1) * (↑r ^ l * ↑(g r))
    --> ⊢ ↑r * (-I * dTan φ r θ + ↑b * ↑r * (Complex.exp (-I * ↑l * ↑θ) * (↑r ^ l * ↑(g r)))) = ↑r * (Complex.exp (-I * ↑l * ↑θ) * ((↑b * ↑r * ↑r ^ l - ↑l * ↑r ^ (l - 1)) * ↑(g r)))
    linear_combination (-I) * e2 + (Complex.exp (-I * l * θ) * g r) * e + (Complex.exp (-I * l * θ) * l * r ^ l * g r) * Complex.I_sq
  have n1 : ‖Complex.exp (-I * l * θ)‖ = 1 := by simp [Complex.norm_exp]
  rw [dens_polar b w Z E φ θ hr, e1, e3, pol r θ hr]
  --> ⊢ r * ‖Complex.exp (-I * ↑l * ↑θ) * ↑(↑l * r ^ (l - 1) * g r + r ^ l * k r)‖ ^ 2 + r * ‖Complex.exp (-I * ↑l * ↑θ) * ↑((b * r * r ^ l - ↑l * r ^ (l - 1)) * g r)‖ ^ 2 + (w * r ^ 3 + Z - E * r) * ‖Complex.exp (-I * ↑l * ↑θ) * ↑(r ^ l * g r)‖ ^ 2 = G (r, g r, k r)
  simp only [Complex.norm_mul, n1, one_mul, Complex.norm_real, norm_eq_abs, sq_abs, hG]

end Plane
end Dot

/-! ## Two electrons: separating the centre of mass -/
namespace Dot
section Pair
open Set Filter Topology MeasureTheory
open Complex (I)

noncomputable def Om : ℝ := √(frequency ^ 2 + field ^ 2 / 4)

/-- The lowest energy with `l` units of relative angular momentum, if the Coulomb shift is `x`. -/
noncomputable def level (l : ℕ) (x : ℝ) : ℝ :=
  2 * Om + (Om - field / 2) * l + x - gFactor * field / 2 * (l % 2 : ℕ)

lemma Om_sq : Om ^ 2 = 4 * ((field / 4) ^ 2 + frequency ^ 2 / 4) := by
  rw [Om, Real.sq_sqrt (by positivity)]; /-> ⊢ frequency ^ 2 + field ^ 2 / 4 = 4 * ((field / 4) ^ 2 + frequency ^ 2 / 4) -/ ring

lemma Om_ge : field / 2 ≤ Om := Real.le_sqrt_of_sq_le (by nlinarith [sq_nonneg frequency])

abbrev Four := (ℝ × ℝ) × (ℝ × ℝ)

noncomputable def coords : Four ≃L[ℝ] (Fin 2 → Space) := LinearEquiv.toContinuousLinearEquiv
  { toFun := fun y => ![!₂[(y.1.1 + y.2.1) / 2, (y.1.2 + y.2.2) / 2], !₂[(y.1.1 - y.2.1) / 2, (y.1.2 - y.2.2) / 2]]
    invFun := fun x => ((x 0 0 + x 1 0, x 0 1 + x 1 1), (x 0 0 - x 1 0, x 0 1 - x 1 1))
    map_add' := fun x y => by ext i j; /-> i : Fin (Nat.succ 1);  j : Fin 2  ⊢ (![!₂[((x + y).1.1 + (x + y).2.1) / 2, ((x + y).1.2 + (x + y).2.2) / 2], !₂[((x + y).1.1 - (x + y).2.1) / 2, ((x + y).1.2 - (x + y).2.2) / 2]] i).ofLp j = ((![!₂[(x.1.1 + x.2.1) / 2, (x.1.2 + x.2.2) / 2], !₂[(x.1.1 - x.2.1) / 2, (x.1.2 - x.2.2) / 2]] + ![!₂[(y.1.1 + y.2.1) / 2, (y.1.2 + y.2.2) / 2], !₂[(y.1.1 - y.2.1) / 2, (y.1.2 - y.2.2) / 2]]) i).ofLp j -/ fin_cases i <;> fin_cases j <;> simp <;> ring
    map_smul' := fun c y => by ext i j; /-> i : Fin (Nat.succ 1);  j : Fin 2  ⊢ (![!₂[((c • y).1.1 + (c • y).2.1) / 2, ((c • y).1.2 + (c • y).2.2) / 2], !₂[((c • y).1.1 - (c • y).2.1) / 2, ((c • y).1.2 - (c • y).2.2) / 2]] i).ofLp j = (((RingHom.id ℝ) c • ![!₂[(y.1.1 + y.2.1) / 2, (y.1.2 + y.2.2) / 2], !₂[(y.1.1 - y.2.1) / 2, (y.1.2 - y.2.2) / 2]]) i).ofLp j -/ fin_cases i <;> fin_cases j <;> simp <;> ring
    left_inv := fun y => by ext <;> simp <;> ring
    right_inv := fun x => by ext i j; fin_cases i <;> fin_cases j <;> simp }

lemma coords_apply (y : Four) : coords y =
  ![!₂[(y.1.1 + y.2.1) / 2, (y.1.2 + y.2.2) / 2], !₂[(y.1.1 - y.2.1) / 2, (y.1.2 - y.2.2) / 2]] := rfl

lemma coords_swap (y : Four) : coords y ∘ Equiv.swap 0 1 = coords (y.1, -y.2) := by
  ext i j; /-> i j : Fin 2  ⊢ ((coords y ∘ ⇑(Equiv.swap 0 1)) i).ofLp j = (coords (y.1, -y.2) i).ofLp j -/ fin_cases i <;> fin_cases j <;> simp [coords_apply, sub_eq_add_neg]

instance haar2 : (volume : Measure (ℝ × ℝ)).IsAddHaarMeasure := Measure.prod.instIsAddHaarMeasure _ _
instance haar4 : (volume : Measure Four).IsAddHaarMeasure := Measure.prod.instIsAddHaarMeasure _ _

lemma coords_measure : ∃ c : ℝ, 0 < c ∧ ∀ F : (Fin 2 → Space) → ℝ,
    (Integrable (fun y => F (coords y)) → Integrable F) ∧ ∫ x, F x = c * ∫ y, F (coords y) := by
  have : (Measure.map coords volume).IsAddHaarMeasure := coords.isAddHaarMeasure_map _
  have e := Measure.isAddLeftInvariant_eq_smul (volume : Measure (Fin 2 → Space)) (Measure.map coords volume)
  --> e : volume = volume.addHaarScalarFactor (Measure.map (⇑coords) volume) • Measure.map (⇑coords) volume
  have p := Measure.addHaarScalarFactor_pos_of_isAddHaarMeasure (volume : Measure (Fin 2 → Space)) (Measure.map coords volume)
  --> p : 0 < volume.addHaarScalarFactor (Measure.map (⇑coords) volume)
  generalize Measure.addHaarScalarFactor (volume : Measure (Fin 2 → Space)) (Measure.map coords volume) = c at e p
  --> c : NNReal;  e : volume = c • Measure.map (⇑coords) volume;  p : 0 < c
  have me : MeasurableEmbedding coords := coords.toHomeomorph.measurableEmbedding
  refine ⟨c, p, fun F => ⟨fun h => ?_, ?_⟩⟩
  --> F : (Fin 2 → Space) → ℝ;  h : Integrable (fun y => F (coords y)) volume  ⊢ Integrable F volume
  · rw [e]; /-> ⊢ Integrable F (c • Measure.map (⇑coords) volume) -/ exact (me.integrable_map_iff.2 h).smul_measure_nnreal
  --> F : (Fin 2 → Space) → ℝ  ⊢ ∫ (x : Fin 2 → Space), F x = ↑c * ∫ (y : Four), F (coords y)
  · rw [e, integral_smul_nnreal_measure, me.integral_map]; /-> ⊢ c • ∫ (x : Four), F (coords x) ∂volume = ↑c * ∫ (y : Four), F (coords y) -/ rfl

lemma coulomb_loc : LocallyIntegrable fun p : ℝ × ℝ => (√(p.1 ^ 2 + p.2 ^ 2))⁻¹ := by
  refine locallyIntegrable_of_norm_le_rpow (C := 1) (α := 1) (by simp) (by simp) ?_
    (Measurable.aestronglyMeasurable (by fun_prop))
  --> ⊢ ∀ᵐ (x : ℝ × ℝ), ‖(√(x.1 ^ 2 + x.2 ^ 2))⁻¹‖ ≤ 1 * ‖x‖ ^ (-1)
  refine .of_forall fun p => ?_
  --> p : ℝ × ℝ  ⊢ ‖(√(p.1 ^ 2 + p.2 ^ 2))⁻¹‖ ≤ 1 * ‖p‖ ^ (-1)
  rcases eq_or_ne p 0 with rfl | p0
  --> ⊢ ‖(√(0.1 ^ 2 + 0.2 ^ 2))⁻¹‖ ≤ 1 * ‖0‖ ^ (-1)
  · simp
  --> p0 : p ≠ 0
  rw [Real.rpow_neg_one, one_mul, Real.norm_of_nonneg (by positivity)]
  --> ⊢ (√(p.1 ^ 2 + p.2 ^ 2))⁻¹ ≤ ‖p‖⁻¹
  exact inv_anti₀ (norm_pos_iff.2 p0) (max_le (Real.abs_le_sqrt (by nlinarith)) (Real.abs_le_sqrt (by nlinarith)))

variable {Ψ : Four → ℂ}

lemma fderiv_right (h : ContDiff ℝ (⊤ : ℕ∞) Ψ) (s r v) : fderiv ℝ (fun r => Ψ (s, r)) r v = fderiv ℝ Ψ (s, r) (0, v) :=
  congrArg (· v) ((h.differentiable (by simp) (s, r)).hasFDerivAt.comp r (hasFDerivAt_prodMk_right s r)).fderiv

lemma fderiv_left (h : ContDiff ℝ (⊤ : ℕ∞) Ψ) (s r v) : fderiv ℝ (fun s => Ψ (s, r)) s v = fderiv ℝ Ψ (s, r) (v, 0) :=
  congrArg (· v) (HasFDerivAt.comp (f := fun s => (s, r)) s (h.differentiable (by simp) (s, r)).hasFDerivAt (hasFDerivAt_prodMk_left s r)).fderiv

lemma slice_compact (hc : HasCompactSupport Ψ) (s) : HasCompactSupport fun r => Ψ (s, r) :=
  HasCompactSupport.intro (hc.isCompact.image continuous_snd) fun r hr =>
    image_eq_zero_of_notMem_tsupport (f := Ψ) fun h => hr ⟨_, h, rfl⟩

lemma dens_integrable (hs : ContDiff ℝ (⊤ : ℕ∞) Ψ) (hc : HasCompactSupport Ψ) (b w Z E) :
    Integrable fun y : Four => dens b w Z E (fun r => Ψ (y.1, r)) y.2 := by
  have c0 := hs.continuous
  --> c0 : Continuous Ψ
  have c1 : ∀ v, Continuous fun y => fderiv ℝ Ψ y v := fun v => (hs.continuous_fderiv (by simp)).clm_apply continuous_const
  simp only [dens, fderiv_right hs, Prod.mk.eta]
  --> ⊢ Integrable (fun y => ‖-I * (fderiv ℝ Ψ y) (0, 1, 0) - ↑(b * y.2.2) * Ψ y‖ ^ 2 + ‖-I * (fderiv ℝ Ψ y) (0, 0, 1) + ↑(b * y.2.1) * Ψ y‖ ^ 2 + (w * (y.2.1 ^ 2 + y.2.2 ^ 2) - E) * ‖Ψ y‖ ^ 2 + (√(y.2.1 ^ 2 + y.2.2 ^ 2))⁻¹ * (Z * ‖Ψ y‖ ^ 2)) volume
  refine IntegrableOn.integrable_of_forall_notMem_eq_zero (s := tsupport Ψ) (Integrable.add ?_ ?_) fun y hy => by
    --> y : Four;  hy : y ∉ tsupport Ψ
    --> ⊢ ‖-I * (fderiv ℝ Ψ y) (0, 1, 0) - ↑(b * y.2.2) * Ψ y‖ ^ 2 + ‖-I * (fderiv ℝ Ψ y) (0, 0, 1) + ↑(b * y.2.1) * Ψ y‖ ^ 2 + (w * (y.2.1 ^ 2 + y.2.2 ^ 2) - E) * ‖Ψ y‖ ^ 2 + (√(y.2.1 ^ 2 + y.2.2 ^ 2))⁻¹ * (Z * ‖Ψ y‖ ^ 2) = 0
    simp [image_eq_zero_of_notMem_tsupport hy, fderiv_of_notMem_tsupport ℝ hy]
  --> ⊢ Integrable (fun y => …) (volume.restrict (tsupport Ψ))
  · refine (Continuous.continuousOn ?_).integrableOn_compact hc
    --> ⊢ Continuous fun y => …
    exact ((((continuous_const.mul (c1 _)).sub (by fun_prop)).norm.pow 2).add
      (((continuous_const.mul (c1 _)).add (by fun_prop)).norm.pow 2)).add (by fun_prop)
  --> ⊢ Integrable (fun y => (√(y.2.1 ^ 2 + y.2.2 ^ 2))⁻¹ * (Z * ‖Ψ y‖ ^ 2)) (volume.restrict (tsupport Ψ))
  refine IntegrableOn.mul_continuousOn ?_ (by fun_prop) hc
  --> ⊢ IntegrableOn (fun y => (√(y.2.1 ^ 2 + y.2.2 ^ 2))⁻¹) (tsupport Ψ) volume
  have i := Integrable.mul_prod ((locallyIntegrable_const (μ := volume) (1 : ℝ)).integrableOn_isCompact (hc.isCompact.image continuous_fst))
    (coulomb_loc.integrableOn_isCompact (hc.isCompact.image continuous_snd))
  --> i : Integrable (fun z => 1 * (√(z.2.1 ^ 2 + z.2.2 ^ 2))⁻¹) ((volume.restrict (Prod.fst '' tsupport Ψ)).prod (volume.restrict (Prod.snd '' tsupport Ψ)))
  simp only [one_mul, Measure.prod_restrict] at i
  --> i : Integrable (fun z => (√(z.2.1 ^ 2 + z.2.2 ^ 2))⁻¹) ((volume.prod volume).restrict ((Prod.fst '' tsupport Ψ) ×ˢ (Prod.snd '' tsupport Ψ)))
  exact IntegrableOn.mono_set i fun y hy => ⟨⟨y, hy, rfl⟩, ⟨y, hy, rfl⟩⟩

lemma dens_integrable' (hs : ContDiff ℝ (⊤ : ℕ∞) Ψ) (hc : HasCompactSupport Ψ) (b w Z E) :
    Integrable fun y : Four => dens b w Z E (fun s => Ψ (s, y.2)) y.1 := by
  have := dens_integrable (Ψ := fun y => Ψ (y.2, y.1)) (hs.comp (contDiff_snd.prodMk contDiff_fst))
    (hc.comp_homeomorph (Homeomorph.prodComm _ _)) b w Z E
  --> this : Integrable (fun y => dens b w Z E (fun r => Ψ ((y.1, r).2, (y.1, r).1)) y.2) volume
  rw [Measure.volume_eq_prod (ℝ × ℝ)] at this ⊢
  --> this : Integrable (fun y => dens b w Z E (fun r => Ψ ((y.1, r).2, (y.1, r).1)) y.2) (volume.prod volume)
  --> ⊢ Integrable (fun y => dens b w Z E (fun s => Ψ (s, y.2)) y.1) (volume.prod volume)
  exact this.swap

lemma split_dens {ψ : (Fin 2 → Space) → ℂ} (hs : ContDiff ℝ (⊤ : ℕ∞) ψ) (E1 E2 : ℝ) (y : Four) :
    kinetic ψ (coords y) + (potential (coords y) - (E1 + E2)) * ‖ψ (coords y)‖ ^ 2 =
      dens (field / 4) (frequency ^ 2 / 4) 0 E1 (fun s => ψ (coords (s, y.2))) y.1
      + dens (field / 4) (frequency ^ 2 / 4) 1 E2 (fun r => ψ (coords (y.1, r))) y.2 := by
  have hΨ : ContDiff ℝ (⊤ : ℕ∞) fun y => ψ (coords y) := hs.comp coords.contDiff
  have d : ∀ v : Four, fderiv ℝ (fun y => ψ (coords y)) y v =
      ∑ i, ∑ k, (coords v i k : ℝ) * fderiv ℝ ψ (coords y) (Pi.single i (EuclideanSpace.single k 1)) := fun v => by
    --> v : Four
    --> ⊢ (fderiv ℝ (fun y => ψ (coords y)) y) v = ∑ i, ∑ k, ↑((coords v i).ofLp k) * (fderiv ℝ ψ (coords y)) (Pi.single i (EuclideanSpace.single k 1))
    refine (congrArg (· v) ((hs.differentiable (by simp) (coords y)).hasFDerivAt.comp y coords.hasFDerivAt).fderiv).trans ?_
    --> ⊢ (fderiv ℝ ψ (coords y) ∘SL ↑coords) v = …
    simp only [← Complex.real_smul, ← map_smul, ← map_sum, ContinuousLinearMap.comp_apply]
    --> ⊢ (fderiv ℝ ψ (coords y)) (↑coords v) = (fderiv ℝ ψ (coords y)) (∑ x, ∑ x_1, (coords v x).ofLp x_1 • Pi.single x (EuclideanSpace.single x_1 1))
    congr 1; ext i j; /-> i j : Fin 2  ⊢ (↑coords v i).ofLp j = (… i).ofLp j -/ fin_cases i <;> fin_cases j <;> simp
  have pot : potential (coords y) = (√(y.2.1 ^ 2 + y.2.2 ^ 2))⁻¹
      + frequency ^ 2 / 4 * (y.1.1 ^ 2 + y.1.2 ^ 2 + y.2.1 ^ 2 + y.2.2 ^ 2) := by
    have n : ‖coords y 1 - coords y 0‖ = √(y.2.1 ^ 2 + y.2.2 ^ 2) := by
      rw [EuclideanSpace.norm_eq]; congr 1; simp [coords_apply]; /-> ⊢ ((y.1.1 - y.2.1) / 2 - (y.1.1 + y.2.1) / 2) ^ 2 + ((y.1.2 - y.2.2) / 2 - (y.1.2 + y.2.2) / 2) ^ 2 = y.2.1 ^ 2 + y.2.2 ^ 2 -/ ring
    rw [potential, Fin.sum_univ_two, show Finset.Iio (0 : Fin 2) = ∅ by decide, show Finset.Iio (1 : Fin 2) = {0} by decide,
      Finset.sum_singleton, n]
    --> ⊢ ∑ j ∈ ∅, 1 / ‖coords y 0 - coords y j‖ + frequency ^ 2 * ‖coords y 0‖ ^ 2 / 2 + (1 / √(y.2.1 ^ 2 + y.2.2 ^ 2) + frequency ^ 2 * ‖coords y 1‖ ^ 2 / 2) = …
    simp only [EuclideanSpace.norm_sq_eq, Real.norm_eq_abs, sq_abs]
    --> ⊢ … + (frequency ^ 2 * ∑ x, (coords y 0).ofLp x ^ 2) / 2 + (1 / √(y.2.1 ^ 2 + y.2.2 ^ 2) + (frequency ^ 2 * ∑ x, (coords y 1).ofLp x ^ 2) / 2) = …
    simp [coords_apply]; /-> ⊢ frequency ^ 2 * (((y.1.1 + y.2.1) / 2) ^ 2 + ((y.1.2 + y.2.2) / 2) ^ 2) / 2 + ((√(y.2.1 ^ 2 + y.2.2 ^ 2))⁻¹ + frequency ^ 2 * (((y.1.1 - y.2.1) / 2) ^ 2 + ((y.1.2 - y.2.2) / 2) ^ 2) / 2) = … -/ ring
  simp only [dens, fderiv_right hΨ, fderiv_left hΨ, Prod.mk.eta, d, pot, kinetic, Fin.sum_univ_two]
  generalize fderiv ℝ ψ (coords y) = D
  --> D : (Fin 2 → Space) →L[ℝ] ℂ  ⊢ (long)
  generalize ψ (coords y) = u
  --> u : ℂ  ⊢ (long)
  simp only [Complex.sq_norm, Complex.normSq_apply]
  simp [coords_apply, vectorPotential]; ring

lemma split_form {ψ : (Fin 2 → Space) → ℂ} (hs : ContDiff ℝ (⊤ : ℕ∞) ψ) (hc : HasCompactSupport ψ) (E1 E2 z : ℝ) :
    ∃ c : ℝ, 0 < c ∧ (∫ x, (kinetic ψ x + (potential x + z) * ‖ψ x‖ ^ 2)) = (E1 + E2 + z) * (∫ x, ‖ψ x‖ ^ 2) +
      c * ((∫ r, ∫ s, dens (field / 4) (frequency ^ 2 / 4) 0 E1 (fun s => ψ (coords (s, r))) s)
        + ∫ s, ∫ r, dens (field / 4) (frequency ^ 2 / 4) 1 E2 (fun r => ψ (coords (s, r))) r) := by
  obtain ⟨c, c0, H⟩ := coords_measure
  --> c : ℝ;  c0 : 0 < c
  --> H : ∀ (F : (Fin 2 → Space) → ℝ), (Integrable (fun y => F (coords y)) volume → Integrable F volume) ∧ ∫ (x : Fin 2 → Space), F x = c * ∫ (y : Four), F (coords y)
  have hΨ : ContDiff ℝ (⊤ : ℕ∞) fun y => ψ (coords y) := hs.comp coords.contDiff
  have kΨ : HasCompactSupport fun y => ψ (coords y) := hc.comp_homeomorph coords.toHomeomorph
  have i2 := dens_integrable hΨ kΨ (field / 4) (frequency ^ 2 / 4) 1 E2
  --> i2 : Integrable (fun y => dens (field / 4) (frequency ^ 2 / 4) 1 E2 (fun r => ψ (coords (y.1, r))) y.2) volume
  have i1 := dens_integrable' hΨ kΨ (field / 4) (frequency ^ 2 / 4) 0 E1
  --> i1 : Integrable (fun y => dens (field / 4) (frequency ^ 2 / 4) 0 E1 (fun s => ψ (coords (s, y.2))) y.1) volume
  obtain ⟨i, e⟩ := H fun x => kinetic ψ x + (potential x - (E1 + E2)) * ‖ψ x‖ ^ 2
  --> i : Integrable (fun y => kinetic ψ (coords y) + (potential (coords y) - (E1 + E2)) * ‖ψ (coords y)‖ ^ 2) volume → Integrable (fun x => kinetic ψ x + (potential x - (E1 + E2)) * ‖ψ x‖ ^ 2) volume
  --> e : ∫ (x : Fin 2 → Space), kinetic ψ x + (potential x - (E1 + E2)) * ‖ψ x‖ ^ 2 = c * ∫ (y : Four), kinetic ψ (coords y) + (potential (coords y) - (E1 + E2)) * ‖ψ (coords y)‖ ^ 2
  simp only [split_dens hs] at i e
  --> i : Integrable (fun y => dens (field / 4) (frequency ^ 2 / 4) 0 E1 (fun s => ψ (coords (s, y.2))) y.1 + dens (field / 4) (frequency ^ 2 / 4) 1 E2 (fun r => ψ (coords (y.1, r))) y.2) volume → …
  --> e : … = c * ∫ (y : Four), dens (field / 4) (frequency ^ 2 / 4) 0 E1 (fun s => ψ (coords (s, y.2))) y.1 + dens (field / 4) (frequency ^ 2 / 4) 1 E2 (fun r => ψ (coords (y.1, r))) y.2
  have k : HasCompactSupport fun x => ‖ψ x‖ ^ 2 := hc.mono fun x hx => by simpa using hx
  have n : Integrable fun x => ‖ψ x‖ ^ 2 := (hs.continuous.norm.fun_pow 2).integrable_of_hasCompactSupport k
  rw [integral_add i1 i2, Measure.volume_eq_prod (ℝ × ℝ), integral_prod_symm _ i1, integral_prod _ i2] at e
  --> e : … = c * ((∫ (y : ℝ × ℝ) (x : ℝ × ℝ), dens (field / 4) (frequency ^ 2 / 4) 0 E1 (fun s => ψ (coords (s, (x, y).2))) (x, y).1) + ∫ (x : ℝ × ℝ) (y : ℝ × ℝ), dens (field / 4) (frequency ^ 2 / 4) 1 E2 (fun r => ψ (coords ((x, y).1, r))) (x, y).2)
  refine ⟨c, c0, ?_⟩
  --> ⊢ ∫ (x : Fin 2 → Space), kinetic ψ x + (potential x + z) * ‖ψ x‖ ^ 2 = ((E1 + E2 + z) * ∫ (x : Fin 2 → Space), ‖ψ x‖ ^ 2) + c * ((∫ (r : ℝ × ℝ) (s : ℝ × ℝ), dens (field / 4) (frequency ^ 2 / 4) 0 E1 (fun s => ψ (coords (s, r))) s) + ∫ (s : ℝ × ℝ) (r : ℝ × ℝ), dens (field / 4) (frequency ^ 2 / 4) 1 E2 (fun r => ψ (coords (s, r))) r)
  rw [← e, ← integral_const_mul, ← integral_add (n.const_mul _) (i (i1.add i2))]
  --> ⊢ … = ∫ (a : Fin 2 → Space), (E1 + E2 + z) * ‖ψ a‖ ^ 2 + (kinetic ψ a + (potential a - (E1 + E2)) * ‖ψ a‖ ^ 2)
  congr 1; funext x; /-> x : Fin 2 → Space  ⊢ … = (E1 + E2 + z) * ‖ψ x‖ ^ 2 + (kinetic ψ x + (potential x - (E1 + E2)) * ‖ψ x‖ ^ 2) -/ ring

lemma pos_free (l O) : Pos l O 0 0 := ⟨fun _ => 1, ⟨contDiff_const, rfl, by simp⟩, by simp⟩

theorem claim_lower {E : ℝ} (hB : 0 ≤ field) (hg : 0 ≤ gFactor)
    (h : ∀ n : ℕ, ∃ l x, n ≤ l ∧ Pos l Om 1 x ∧ E ≤ level n x) : Claim E := by
  intro up hup ψ hs hc anti
  --> up : ℕ;  hup : up ≤ 2;  ψ : (Fin 2 → Space) → ℂ;  hs : ContDiff ℝ (↑⊤) ψ;  hc : HasCompactSupport ψ
  --> anti : ∀ (i j : Fin 2), i ≠ j → (↑i < up ↔ ↑j < up) → ∀ (x : Fin 2 → Space), ψ (x ∘ ⇑(Equiv.swap i j)) = -ψ x
  --> ⊢ E * ∫ (x : Fin 2 → Space), ‖ψ x‖ ^ 2 ≤ ∫ (x : Fin 2 → Space), kinetic ψ x + (potential x + zeeman 2 up) * ‖ψ x‖ ^ 2
  obtain ⟨c, c0, e⟩ := split_form hs hc Om (E - Om - zeeman 2 up) (zeeman 2 up)
  --> c : ℝ;  c0 : 0 < c
  --> e : ∫ (x : Fin 2 → Space), kinetic ψ x + (potential x + zeeman 2 up) * ‖ψ x‖ ^ 2 = ((Om + (E - Om - zeeman 2 up) + zeeman 2 up) * ∫ (x : Fin 2 → Space), ‖ψ x‖ ^ 2) + c * ((∫ (r : ℝ × ℝ) (s : ℝ × ℝ), dens (field / 4) (frequency ^ 2 / 4) 0 Om (fun s => ψ (coords (s, r))) s) + ∫ (s : ℝ × ℝ) (r : ℝ × ℝ), dens (field / 4) (frequency ^ 2 / 4) 1 (E - Om - zeeman 2 up) (fun r => ψ (coords (s, r))) r)
  have hΨ : ContDiff ℝ (⊤ : ℕ∞) fun y => ψ (coords y) := hs.comp coords.contDiff
  have kΨ : HasCompactSupport fun y => ψ (coords y) := hc.comp_homeomorph coords.toHomeomorph
  rw [e, show Om + (E - Om - zeeman 2 up) + zeeman 2 up = E by ring]
  --> ⊢ … ≤ (E * ∫ (x : Fin 2 → Space), ‖ψ x‖ ^ 2) + c * ((∫ (r : ℝ × ℝ) (s : ℝ × ℝ), dens (field / 4) (frequency ^ 2 / 4) 0 Om (fun s => ψ (coords (s, r))) s) + ∫ (s : ℝ × ℝ) (r : ℝ × ℝ), dens (field / 4) (frequency ^ 2 / 4) 1 (E - Om - zeeman 2 up) (fun r => ψ (coords (s, r))) r)
  refine le_add_of_nonneg_right (mul_nonneg c0.le (add_nonneg (integral_nonneg fun r => ?_) (integral_nonneg fun s => ?_)))
  --> r : ℝ × ℝ
  --> ⊢ 0 r ≤ ∫ (s : ℝ × ℝ), dens (field / 4) (frequency ^ 2 / 4) 0 Om (fun s => ψ (coords (s, r))) s
  · refine plane_lower (hΨ.comp (contDiff_id.prodMk contDiff_const))
      (slice_compact (kΨ.comp_homeomorph (Homeomorph.prodComm _ _)) r) Om_sq fun m => .inr ⟨m.natAbs, 0, by simp, pos_free _ _, ?_⟩
    --> m : ℤ  ⊢ Om ≤ Om * (|↑m| + 1) + 2 * (field / 4) * ↑m + 0
    nlinarith [Om_ge, abs_nonneg (m : ℝ), neg_abs_le (m : ℝ)]
  --> s : ℝ × ℝ  ⊢ 0 s ≤ ∫ (r : ℝ × ℝ), …
  refine plane_lower (hΨ.comp (contDiff_const.prodMk contDiff_id)) (slice_compact kΨ s) Om_sq fun m => ?_
  --> m : ℤ
  --> ⊢ (Even m ∧ ∀ (p : ℝ × ℝ), ψ (coords (s, -p)) = -ψ (coords (s, p))) ∨ ∃ l lam, |↑m| ≤ ↑l ∧ Pos l Om 1 lam ∧ E - Om - zeeman 2 up ≤ Om * (|↑m| + 1) + 2 * (field / 4) * ↑m + lam
  by_cases odd : Even m ∧ up ≠ 1
  --> odd : Even m ∧ up ≠ 1
  · refine .inl ⟨odd.1, fun p => ?_⟩
    --> p : ℝ × ℝ  ⊢ ψ (coords (s, -p)) = -ψ (coords (s, p))
    have := anti 0 1 (by decide) (by have := odd.2; simp; omega) (coords (s, p))
    --> this : ψ (coords (s, p) ∘ ⇑(Equiv.swap 0 1)) = -ψ (coords (s, p))
    rwa [coords_swap] at this
  --> odd : ¬(Even m ∧ up ≠ 1)
  obtain ⟨l, x, hl, hP, hE⟩ := h m.natAbs
  --> l : ℕ;  x : ℝ;  hl : m.natAbs ≤ l;  hP : Pos l Om 1 x;  hE : E ≤ level m.natAbs x
  have ab : (m.natAbs : ℝ) = |(m : ℝ)| := by simp
  refine .inr ⟨l, x, by rw [← ab]; exact_mod_cast hl, hP, ?_⟩
  --> ⊢ E - Om - zeeman 2 up ≤ Om * (|↑m| + 1) + 2 * (field / 4) * ↑m + x
  have : (1 : ℝ) ≤ up + (m.natAbs % 2 : ℕ) := by
    rw [Int.even_iff] at odd; /-> odd : ¬(m % 2 = 0 ∧ up ≠ 1) -/ exact_mod_cast (by omega : 1 ≤ up + m.natAbs % 2)
  rw [level, ab] at hE
  --> hE : E ≤ 2 * Om + (Om - field / 2) * |↑m| + x - gFactor * field / 2 * ↑(m.natAbs % 2)
  rw [zeeman]; push_cast
  --> ⊢ E - Om - gFactor * field / 2 * (↑up - 2 / 2) ≤ Om * (|↑m| + 1) + 2 * (field / 4) * ↑m + x
  nlinarith [mul_nonneg hg hB, neg_abs_le (m : ℝ)]

lemma dens_mul {φ : ℝ × ℝ → ℂ} (hs : ContDiff ℝ (⊤ : ℕ∞) φ) (c : ℂ) (b w Z E p) :
    dens b w Z E (fun p => c * φ p) p = ‖c‖ ^ 2 * dens b w Z E φ p := by
  simp only [dens, fderiv_const_mul (hs.differentiable (by simp) p), ContinuousLinearMap.smul_apply, smul_eq_mul,
    mul_left_comm _ c, ← mul_sub, ← mul_add, norm_mul c]
  ring

lemma norm_pos_of_neg {φ : ℝ × ℝ → ℂ} (hs : ContDiff ℝ (⊤ : ℕ∞) φ) (hc : HasCompactSupport φ) {b w Z E}
    (h : ∫ p, dens b w Z E φ p < 0) : 0 < ∫ p, ‖φ p‖ ^ 2 := by
  obtain ⟨p, hp⟩ : ∃ p, φ p ≠ 0 := by
    by_contra! z
    --> z : ∀ (p : ℝ × ℝ), φ p = 0  ⊢ False
    rw [show φ = fun _ => 0 from funext z] at h
    --> h : ∫ (p : ℝ × ℝ), dens b w Z E (fun x => 0) p < 0
    simp [dens] at h
  exact (hs.continuous.norm.fun_pow 2).integral_pos_of_hasCompactSupport_nonneg_nonzero (x := p)
    (hc.comp_left (g := fun z : ℂ => ‖z‖ ^ 2) (by simp)) (fun p => sq_nonneg _) (by simpa using hp)

open Polynomial in
lemma Bootstrap.first {a O Z lam k L} (h : Bootstrap a O Z lam k L) : Z * L 1 = lam * L X := by
  have := h.recur 1
  --> this : L (-(X * derivative (derivative 1)) - (C a - C O * X ^ 2) * derivative 1 + (C Z - C lam * X) * 1) = 0
  simp only [derivative_one, derivative_zero, mul_zero, neg_zero, sub_zero, zero_add, sub_mul, mul_assoc, C_mul', map_sub,
    map_smul, smul_eq_mul, smul_mul_assoc] at this
  --> this : Z * L 1 - lam * L (X * 1) = 0
  simpa [sub_eq_zero] using this

theorem claim_upper {E lam : ℝ} {l : ℕ} (O0 : 0 < Om) (hN : ∀ x, lam < x → Node l Om 1 x) (hE : level l lam < E) : ¬Claim E := by
  obtain ⟨ε, ε0, hε⟩ : ∃ ε, 0 < ε ∧ E = level l lam + 4 * ε := ⟨(E - level l lam) / 4, by linarith, by ring⟩
  have N0 : Node 0 Om 0 ε := by
    obtain ⟨x, -, hx, -, N, B⟩ := sector 0 O0 le_rfl
    --> x : ℝ;  hx : x ≤ Om / 2 + 0 * √Om;  N : ∀ (x_1 : ℝ), x < x_1 → Node 0 Om 0 x_1
    --> B : ∀ (k : ℕ), x < Om * ↑k → ∃ L, Bootstrap (2 * ↑0 + 1) Om 0 x (↑k) L
    obtain ⟨L, hL⟩ := B 1 (by push_cast; /-> ⊢ x < Om * 1 -/ linarith)
    --> L : Polynomial ℝ →ₗ[ℝ] ℝ;  hL : Bootstrap (2 * ↑0 + 1) Om 0 x (↑1) L
    exact N _ (by nlinarith [hL.first, hL.nonzero])
  obtain ⟨χ, s1, k1, -, n1⟩ := plane_upper (E := Om + 2 * ε) N0 Om_sq (by push_cast; /-> ⊢ Om * (0 + 1) - 2 * (field / 4) * 0 + ε < Om + 2 * ε -/ linarith)
  --> χ : ℝ × ℝ → ℂ;  s1 : ContDiff ℝ (↑⊤) χ;  k1 : HasCompactSupport χ
  --> n1 : ∫ (p : ℝ × ℝ), dens (field / 4) (frequency ^ 2 / 4) 0 (Om + 2 * ε) χ p < 0
  obtain ⟨φ, s2, k2, par, n2⟩ := plane_upper (E := Om * (l + 1) - field / 2 * l + lam + 2 * ε) (hN (lam + ε) (by linarith)) Om_sq (by linarith)
  --> φ : ℝ × ℝ → ℂ;  s2 : ContDiff ℝ (↑⊤) φ;  k2 : HasCompactSupport φ
  --> par : ∀ (p : ℝ × ℝ), φ (-p) = (-1) ^ l * φ p
  --> n2 : ∫ (p : ℝ × ℝ), dens (field / 4) (frequency ^ 2 / 4) 1 (Om * (↑l + 1) - field / 2 * ↑l + lam + 2 * ε) φ p < 0
  set ψ : (Fin 2 → Space) → ℂ := fun x => χ (coords.symm x).1 * φ (coords.symm x).2 with hψ
  have hs : ContDiff ℝ (⊤ : ℕ∞) ψ := (s1.comp coords.symm.contDiff.fst).mul (s2.comp coords.symm.contDiff.snd)
  have hc : HasCompactSupport ψ := by
    refine HasCompactSupport.comp_homeomorph (f := fun y : Four => χ y.1 * φ y.2) ?_ coords.symm.toHomeomorph
    --> ⊢ HasCompactSupport fun y => χ y.1 * φ y.2
    refine HasCompactSupport.intro (k1.isCompact.prod k2) fun y hy => ?_
    --> y : Four;  hy : y ∉ tsupport χ ×ˢ tsupport φ  ⊢ χ y.1 * φ y.2 = 0
    rcases not_and_or.1 hy with h | h <;> simp [image_eq_zero_of_notMem_tsupport h]
  intro H
  --> H : Claim E  ⊢ False
  have le := H (1 - l % 2) (by omega) ψ hs hc fun i j ne same x => by
    --> i j : Fin 2;  ne : i ≠ j;  same : ↑i < 1 - l % 2 ↔ ↑j < 1 - l % 2;  x : Fin 2 → Space
    --> ⊢ ψ (x ∘ ⇑(Equiv.swap i j)) = -ψ x
    obtain ⟨y, rfl⟩ := coords.surjective x
    --> y : Four  ⊢ ψ (coords y ∘ ⇑(Equiv.swap i j)) = -ψ (coords y)
    have sw : Equiv.swap i j = Equiv.swap 0 1 ∧ Odd l := by
      rw [Nat.odd_iff]
      --> ⊢ Equiv.swap i j = Equiv.swap 0 1 ∧ l % 2 = 1
      fin_cases i <;> fin_cases j <;> simp [Equiv.swap_comm] at ne same ⊢ <;> omega
    rw [sw.1, coords_swap]
    --> ⊢ ψ (coords (y.1, -y.2)) = -ψ (coords y)
    simp [hψ, par, sw.2.neg_one_pow]
  --> le : E * ∫ (x : Fin 2 → Space), ‖ψ x‖ ^ 2 ≤ ∫ (x : Fin 2 → Space), kinetic ψ x + (potential x + zeeman 2 (1 - l % 2)) * ‖ψ x‖ ^ 2
  obtain ⟨c, c0, e⟩ := split_form hs hc (Om + 2 * ε) (Om * (l + 1) - field / 2 * l + lam + 2 * ε) (zeeman 2 (1 - l % 2))
  --> c : ℝ;  c0 : 0 < c
  have a1 : ∀ r, (fun s => ψ (coords (s, r))) = fun s => φ r * χ s := fun r => by simp [hψ, mul_comm]
  have a2 : ∀ s, (fun r => ψ (coords (s, r))) = fun r => χ s * φ r := fun r => by simp [hψ]
  simp only [a1, a2, dens_mul s1, dens_mul s2, integral_const_mul, integral_mul_const] at e
  rw [e, show Om + 2 * ε + (Om * (l + 1) - field / 2 * l + lam + 2 * ε) + zeeman 2 (1 - l % 2) = E by
    rw [hε, level, zeeman, Nat.cast_sub (by omega)]; push_cast; ring] at le
  --> le : … ≤ (E * ∫ (x : Fin 2 → Space), ‖ψ x‖ ^ 2) + c * (((∫ (a : ℝ × ℝ), ‖φ a‖ ^ 2) * ∫ (a : ℝ × ℝ), dens (field / 4) (frequency ^ 2 / 4) 0 (Om + 2 * ε) χ a) + (∫ (a : ℝ × ℝ), ‖χ a‖ ^ 2) * ∫ (a : ℝ × ℝ), dens (field / 4) (frequency ^ 2 / 4) 1 (Om * (↑l + 1) - field / 2 * ↑l + lam + 2 * ε) φ a)
  linarith [mul_neg_of_pos_of_neg c0 (add_neg (mul_neg_of_pos_of_neg (norm_pos_of_neg s2 k2 n2) n1)
    (mul_neg_of_pos_of_neg (norm_pos_of_neg s1 k1 n1) n2))]

end Pair
end Dot

/-! ## The moment bootstrap: a dual certificate confines every feasible energy to a small interval -/
namespace Dot
section Cert
open Finset

/-- The coefficients of the moment recursion at a trial energy `lam`, and a common denominator `d`. -/
structure Par where
  (a O Z lam d : ℝ)

def Par.next (P : Par) (n x y z : ℝ) : ℝ :=
  P.d * (n + P.a - P.O) * z + P.d ^ 2 * (2 * P.O * n + P.Z - P.lam) * y - P.d ^ 3 * n * (P.O * (n - 1) - P.lam) * x

def Par.F (P : Par) (n : ℕ) : ℝ := n.factorial * P.d ^ n

/-- `Chain P q n x y z E T`: there are multipliers for the first `n` moment recursions, within `T` of `q`,
that cancel all moments up to an error `E`, except for the last three, whose coefficients `x, y, z` fix. -/
inductive Chain (P : Par) (q : ℕ → ℝ) : ℕ → ℝ → ℝ → ℝ → ℝ → ℝ → Prop
  | start (x y z) : Chain P q 0 x y z 0 0
  | step {n x y z E T} : Chain P q n x y z E T → Chain P q (n + 1) y z (P.next n x y z) E (T + |y / P.F n - q n|)
  | jump {n x y z E T x' y' z' E' T'} : Chain P q n x y z E T →
      E + (|x' - x| + |y' - y| + |z' - z|) / P.F n ≤ E' → T ≤ T' → Chain P q n x' y' z' E' T'

noncomputable def Par.edge (P : Par) (ν : ℕ → ℝ) (n : ℕ) (x y z : ℝ) : ℝ :=
  n * (-(P.d * (P.O * (n - 1) - P.lam)) * x * ν n + (z / P.d - (n - 1 + P.a - P.O) * y) * ν (n - 1) + (n - 1) * y * ν (n - 2)) / P.F n

noncomputable def Par.U (P : Par) (N : ℝ) : ℝ := N * (P.d * (P.O * N + |P.lam|) + 1 + 2 * N + P.a + P.O)

lemma edge_le {P : Par} {ν : ℕ → ℝ} {N n : ℕ} {B : ℝ} (ha : 0 ≤ P.a) (hO : 0 < P.O) (hd : 1 ≤ P.d) (hn : n ≤ N)
    (hν : ∀ j ≤ N, |ν j| ≤ B) (x y z) : |P.edge ν n x y z| ≤ P.U N * B * ((|x| + |y| + |z|) / P.F n) := by
  have d0 : 0 < P.d := by linarith
  have F0 : 0 < P.F n := by unfold Par.F; /-> ⊢ 0 < ↑n.factorial * P.d ^ n -/ positivity
  have B0 := (abs_nonneg _).trans (hν n hn)
  --> B0 : 0 ≤ B
  rw [Par.edge, abs_div, abs_of_pos F0, ← mul_div_assoc, Par.U]
  --> ⊢ |↑n * (-(P.d * (P.O * (↑n - 1) - P.lam)) * x * ν n + (z / P.d - (↑n - 1 + P.a - P.O) * y) * ν (n - 1) + (↑n - 1) * y * ν (n - 2))| / P.F n ≤ ↑N * (P.d * (P.O * ↑N + |P.lam|) + 1 + 2 * ↑N + P.a + P.O) * B * (|x| + |y| + |z|) / P.F n
  gcongr ?_ / _
  --> ⊢ |↑n * (-(P.d * (P.O * (↑n - 1) - P.lam)) * x * ν n + (z / P.d - (↑n - 1 + P.a - P.O) * y) * ν (n - 1) + (↑n - 1) * y * ν (n - 2))| ≤ ↑N * (P.d * (P.O * ↑N + |P.lam|) + 1 + 2 * ↑N + P.a + P.O) * B * (|x| + |y| + |z|)
  rcases Nat.eq_zero_or_pos n with rfl | n0
  --> hn : 0 ≤ N;  F0 : 0 < P.F 0
  --> ⊢ |↑0 * (-(P.d * (P.O * (↑0 - 1) - P.lam)) * x * ν 0 + (z / P.d - (↑0 - 1 + P.a - P.O) * y) * ν (0 - 1) + (↑0 - 1) * y * ν (0 - 2))| ≤ …
  · simp only [Nat.cast_zero, zero_mul, abs_zero]; /-> ⊢ 0 ≤ ↑N * (P.d * (P.O * ↑N + |P.lam|) + 1 + 2 * ↑N + P.a + P.O) * B * (|x| + |y| + |z|) -/ positivity
  --> n0 : n > 0
  have n1 : (1 : ℝ) ≤ n := by exact_mod_cast n0
  have nN : (n : ℝ) ≤ N := by exact_mod_cast hn
  have b1 : |P.O * (n - 1) - P.lam| ≤ P.O * N + |P.lam| := by
    rw [abs_le]; /-> ⊢ -(P.O * ↑N + |P.lam|) ≤ P.O * (↑n - 1) - P.lam ∧ P.O * (↑n - 1) - P.lam ≤ P.O * ↑N + |P.lam| -/ constructor <;> nlinarith [le_abs_self P.lam, neg_abs_le P.lam]
  have b2 : |z / P.d - (n - 1 + P.a - P.O) * y| ≤ |z| + (N + P.a + P.O) * |y| := by
    refine (abs_sub _ _).trans (add_le_add ?_ ?_)
    --> ⊢ |z / P.d| ≤ |z|
    · rw [abs_div, abs_of_pos d0]; /-> ⊢ |z| / P.d ≤ |z| -/ exact div_le_self (abs_nonneg _) hd
    --> ⊢ |(↑n - 1 + P.a - P.O) * y| ≤ (↑N + P.a + P.O) * |y|
    · rw [abs_mul]; gcongr; rw [abs_le]; /-> ⊢ -(↑N + P.a + P.O) ≤ ↑n - 1 + P.a - P.O ∧ ↑n - 1 + P.a - P.O ≤ ↑N + P.a + P.O -/ constructor <;> linarith
  have b3 : |(n : ℝ) - 1| ≤ N := by rw [abs_le]; /-> ⊢ -↑N ≤ ↑n - 1 ∧ ↑n - 1 ≤ ↑N -/ constructor <;> linarith
  have v0 := hν n hn
  --> v0 : |ν n| ≤ B
  have v1 := hν (n - 1) (by omega)
  --> v1 : |ν (n - 1)| ≤ B
  have v2 := hν (n - 2) (by omega)
  --> v2 : |ν (n - 2)| ≤ B
  rw [abs_mul, Nat.abs_cast, mul_assoc (N : ℝ), mul_assoc (N : ℝ)]
  --> ⊢ ↑n * |… + (↑n - 1) * y * ν (n - 2)| ≤ ↑N * (… * B * (|x| + |y| + |z|))
  gcongr ?_ * ?_
  --> ⊢ … ≤ … * (|x| + |y| + |z|)
  refine (abs_add_three _ _ _).trans ?_
  --> ⊢ |…| + |…| + |(↑n - 1) * y * ν (n - 2)| ≤ …
  simp only [abs_mul, abs_neg, abs_of_pos d0]
  --> ⊢ P.d * |P.O * (↑n - 1) - P.lam| * |x| * |ν n| + |z / P.d - (↑n - 1 + P.a - P.O) * y| * |ν (n - 1)| + |↑n - 1| * |y| * |ν (n - 2)| ≤ …
  calc _ ≤ P.d * (P.O * N + |P.lam|) * |x| * B + (|z| + (N + P.a + P.O) * |y|) * B + N * |y| * B := by
        gcongr _ * ?_ * _ * ?_ + ?_ * ?_ + ?_ * _ * ?_
    _ ≤ _ := by
      have : 0 ≤ B * (P.d * (P.O * N + |P.lam|) * (|y| + |z|) + (|x| + |y|) + (2 * N + P.a + P.O) * (|x| + |z|)) := by positivity
      linarith

lemma Chain.sound {P : Par} {q ν : ℕ → ℝ} {N n : ℕ} {B W e x y z E T : ℝ} (ha : 0 ≤ P.a) (hO : 0 < P.O) (hd : 1 ≤ P.d)
    (hν : ∀ j ≤ N, |ν j| ≤ B) (hw : ∀ j ≤ N, |ν j - ν (j + 1)| ≤ W)
    (row : ∀ n : ℕ, -(n * (n - 1)) * ν (n - 2) + n * (n - 1 + P.a - P.O) * ν (n - 1) + (2 * P.O * n + P.Z - e) * ν n
      - (P.O * n - e) * ν (n + 1) = 0) (h : Chain P q n x y z E T) (hn : n ≤ N) :
    0 ≤ E ∧ ∃ G, |P.edge ν n x y z - (e - P.lam) * G| ≤ P.U N * B * E ∧ ∑ j ∈ range n, q j * (ν j - ν (j + 1)) - T * W ≤ G := by
  have d0 : 0 < P.d := by linarith
  have W0 := (abs_nonneg _).trans (hw 0 N.zero_le)
  --> W0 : 0 ≤ W
  have B0 := (abs_nonneg _).trans (hν 0 N.zero_le)
  --> B0 : 0 ≤ B
  induction h with
  --> hn : 0 ≤ N
  --> ⊢ 0 ≤ 0 ∧ ∃ G, |P.edge ν 0 x y z - (e - P.lam) * G| ≤ P.U ↑N * B * 0 ∧ ∑ j ∈ range 0, q j * (ν j - ν (j + 1)) - 0 * W ≤ G
  | start x y z => exact ⟨le_rfl, 0, by simp [Par.edge], by simp⟩
  | @step n x y z E T _ ih =>
    --> ih : n ≤ N → 0 ≤ E ∧ ∃ G, |P.edge ν n x y z - (e - P.lam) * G| ≤ P.U ↑N * B * E ∧ ∑ j ∈ range n, q j * (ν j - ν (j + 1)) - T * W ≤ G
    --> hn : n + 1 ≤ N
    --> ⊢ 0 ≤ E ∧ ∃ G, |P.edge ν (n + 1) y z (P.next (↑n) x y z) - (e - P.lam) * G| ≤ P.U ↑N * B * E ∧ ∑ j ∈ range (n + 1), q j * (ν j - ν (j + 1)) - (T + |y / P.F n - q n|) * W ≤ G
    obtain ⟨E0, G, h1, h2⟩ := ih (by omega)
    --> E0 : 0 ≤ E;  G : ℝ;  h1 : |P.edge ν n x y z - (e - P.lam) * G| ≤ P.U ↑N * B * E
    --> h2 : ∑ j ∈ range n, q j * (ν j - ν (j + 1)) - T * W ≤ G
    refine ⟨E0, G + y / P.F n * (ν n - ν (n + 1)), le_of_eq_of_le (congrArg _ ?_) h1, ?_⟩
    --> ⊢ … - (e - P.lam) * (G + y / P.F n * (ν n - ν (n + 1))) = P.edge ν n x y z - (e - P.lam) * G
    · have F0 : 0 < P.F n := by unfold Par.F; positivity
      have F1 : P.F (n + 1) = (n + 1) * P.d * P.F n := by simp only [Par.F, Nat.factorial_succ]; push_cast; /-> ⊢ (↑n + 1) * ↑n.factorial * P.d ^ (n + 1) = (↑n + 1) * P.d * (↑n.factorial * P.d ^ n) -/ ring
      rw [← sub_eq_zero, ← mul_zero (y / P.F n), ← row n]
      --> ⊢ … - (P.edge ν n x y z - (e - P.lam) * G) = y / P.F n * (-(↑n * (↑n - 1)) * ν (n - 2) + ↑n * (↑n - 1 + P.a - P.O) * ν (n - 1) + (2 * P.O * ↑n + P.Z - e) * ν n - (P.O * ↑n - e) * ν (n + 1))
      simp only [Par.edge, F1, Nat.add_sub_cancel, show n + 1 - 2 = n - 1 by omega, Par.next]
      push_cast; field_simp; ring
    --> ⊢ ∑ j ∈ range (n + 1), q j * (ν j - ν (j + 1)) - (T + |y / P.F n - q n|) * W ≤ G + y / P.F n * (ν n - ν (n + 1))
    · have := mul_le_mul_of_nonneg_left (hw n (by omega)) (abs_nonneg (y / P.F n - q n))
      --> this : |y / P.F n - q n| * |ν n - ν (n + 1)| ≤ |y / P.F n - q n| * W
      rw [← abs_mul] at this
      --> this : |(y / P.F n - q n) * (ν n - ν (n + 1))| ≤ |y / P.F n - q n| * W
      rw [sum_range_succ]; /-> ⊢ ∑ x ∈ range n, q x * (ν x - ν (x + 1)) + q n * (ν n - ν (n + 1)) - (T + |y / P.F n - q n|) * W ≤ G + y / P.F n * (ν n - ν (n + 1)) -/ linarith [(abs_le.1 this).1]
  | @jump n x y z E T x' y' z' E' T' _ hE hT ih =>
    --> x' y' z' E' T' : ℝ;  hE : E + (|x' - x| + |y' - y| + |z' - z|) / P.F n ≤ E';  hT : T ≤ T'
    --> ih : n ≤ N → 0 ≤ E ∧ ∃ G, |P.edge ν n x y z - (e - P.lam) * G| ≤ P.U ↑N * B * E ∧ ∑ j ∈ range n, q j * (ν j - ν (j + 1)) - T * W ≤ G
    --> ⊢ 0 ≤ E' ∧ ∃ G, |P.edge ν n x' y' z' - (e - P.lam) * G| ≤ P.U ↑N * B * E' ∧ … - T' * W ≤ G
    obtain ⟨E0, G, h1, h2⟩ := ih hn
    --> E0 : 0 ≤ E;  G : ℝ;  h1 : |P.edge ν n x y z - (e - P.lam) * G| ≤ P.U ↑N * B * E
    --> h2 : ∑ j ∈ range n, q j * (ν j - ν (j + 1)) - T * W ≤ G
    have F0 : 0 < P.F n := by unfold Par.F; positivity
    refine ⟨le_trans (by positivity) hE, G, ?_, by nlinarith⟩
    --> ⊢ |P.edge ν n x' y' z' - (e - P.lam) * G| ≤ P.U ↑N * B * E'
    have b := edge_le ha hO hd hn hν (x' - x) (y' - y) (z' - z)
    --> b : |P.edge ν n (x' - x) (y' - y) (z' - z)| ≤ P.U ↑N * B * ((|x' - x| + |y' - y| + |z' - z|) / P.F n)
    rw [show P.edge ν n (x' - x) (y' - y) (z' - z) = P.edge ν n x' y' z' - P.edge ν n x y z by unfold Par.edge; ring] at b
    --> b : |P.edge ν n x' y' z' - P.edge ν n x y z| ≤ P.U ↑N * B * ((|x' - x| + |y' - y| + |z' - z|) / P.F n)
    have := mul_le_mul_of_nonneg_left hE (by unfold Par.U; positivity : 0 ≤ P.U N * B)
    --> this : P.U ↑N * B * (E + (|x' - x| + |y' - y| + |z' - z|) / P.F n) ≤ P.U ↑N * B * E'
    linarith [abs_sub_le (P.edge ν n x' y' z') (P.edge ν n x y z) ((e - P.lam) * G)]

lemma abel_pos {S : ℕ → ℕ → ℝ} (hS : ∀ j n, S (j + 1) n = S j n + if n = 0 then 0 else S (j + 1) (n - 1)) {M K : ℕ}
    (h1 : ∀ j < K, 0 ≤ S (j + 1) M) (h2 : ∀ n < M + 1, 0 ≤ S K n) {t : ℝ} (t0 : 0 ≤ t) (t1 : t ≤ 1) :
    0 ≤ ∑ n ∈ range (M + 1), S 0 n * t ^ n := by
  have key : ∀ j M, ∑ n ∈ range (M + 1), S j n * t ^ n
      = S (j + 1) M * t ^ (M + 1) + (1 - t) * ∑ n ∈ range (M + 1), S (j + 1) n * t ^ n := by
    intro j M
    --> h1 : ∀ j < K, 0 ≤ S (j + 1) M✝;  h2 : ∀ n < M✝ + 1, 0 ≤ S K n;  j : ℕ
    induction M with
    --> h1 : ∀ j < K, 0 ≤ S (j + 1) M;  h2 : ∀ n < M + 1, 0 ≤ S K n
    --> ⊢ ∑ n ∈ range (0 + 1), S j n * t ^ n = S (j + 1) 0 * t ^ (0 + 1) + (1 - t) * ∑ n ∈ range (0 + 1), S (j + 1) n * t ^ n
    | zero => simp [hS j 0]; /-> ⊢ S j 0 = S j 0 * t + (1 - t) * S j 0 -/ ring
    --> ih : ∑ n ∈ range (M + 1), S j n * t ^ n = S (j + 1) M * t ^ (M + 1) + (1 - t) * ∑ n ∈ range (M + 1), S (j + 1) n * t ^ n
    --> ⊢ ∑ n ∈ range (M + 1 + 1), S j n * t ^ n = S (j + 1) (M + 1) * t ^ (M + 1 + 1) + (1 - t) * ∑ n ∈ range (M + 1 + 1), S (j + 1) n * t ^ n
    | succ M ih => rw [sum_range_succ, ih, sum_range_succ _ (M + 1), hS j (M + 1)]; simp; /-> ⊢ S (j + 1) M * t ^ (M + 1) + (1 - t) * ∑ n ∈ range (M + 1), S (j + 1) n * t ^ n + S j (M + 1) * t ^ (M + 1) = (S j (M + 1) + S (j + 1) M) * t ^ (M + 1 + 1) + (1 - t) * (∑ n ∈ range (M + 1), S (j + 1) n * t ^ n + (S j (M + 1) + S (j + 1) M) * t ^ (M + 1)) -/ ring
  have top : 0 ≤ ∑ n ∈ range (M + 1), S K n * t ^ n := sum_nonneg fun n hn => mul_nonneg (h2 n (mem_range.1 hn)) (by positivity)
  clear h2
  induction K with
  --> h1 : ∀ j < 0, 0 ≤ S (j + 1) M;  top : 0 ≤ ∑ n ∈ range (M + 1), S 0 n * t ^ n
  | zero => exact top
  | succ K ih =>
    --> ih : (∀ j < K, 0 ≤ S (j + 1) M) → 0 ≤ ∑ n ∈ range (M + 1), S K n * t ^ n → 0 ≤ ∑ n ∈ range (M + 1), S 0 n * t ^ n
    --> h1 : ∀ j < K + 1, 0 ≤ S (j + 1) M;  top : 0 ≤ ∑ n ∈ range (M + 1), S (K + 1) n * t ^ n
    refine ih (fun j hj => h1 j (by omega)) ?_
    --> ⊢ 0 ≤ ∑ n ∈ range (M + 1), S K n * t ^ n
    have := h1 K (by omega)
    --> this : 0 ≤ S (K + 1) M
    have := sub_nonneg.2 t1
    --> this : 0 ≤ 1 - t
    rw [key]; /-> ⊢ 0 ≤ S (K + 1) M * t ^ (M + 1) + (1 - t) * ∑ n ∈ range (M + 1), S (K + 1) n * t ^ n -/ positivity

lemma far_bound {r : ℝ} (hr : 0 ≤ r) {n J : ℕ} (hn : n ≤ 4 * J) : |(1 - r) ^ n| ≤ 1 + (4 / 27) ^ (2 * J) * r ^ (2 * (3 * J)) := by
  rw [abs_pow]
  --> ⊢ |1 - r| ^ n ≤ 1 + (4 / 27) ^ (2 * J) * r ^ (2 * (3 * J))
  rcases le_or_gt r 2 with h | h
  --> h : r ≤ 2
  · exact le_add_of_le_of_nonneg (pow_le_one₀ (abs_nonneg _) (abs_le.2 ⟨by linarith, by linarith⟩)) (by positivity)
  --> h : 2 < r
  rw [abs_sub_comm, abs_of_pos (by linarith)]
  --> ⊢ (r - 1) ^ n ≤ 1 + (4 / 27) ^ (2 * J) * r ^ (2 * (3 * J))
  refine le_add_of_nonneg_of_le zero_le_one ((pow_le_pow_right₀ (by linarith) hn).trans ?_)
  --> ⊢ (r - 1) ^ (4 * J) ≤ (4 / 27) ^ (2 * J) * r ^ (2 * (3 * J))
  rw [show 4 * J = 2 * (2 * J) by ring, show 2 * (3 * J) = 3 * (2 * J) by ring, pow_mul (r - 1), pow_mul r, ← mul_pow]
  --> ⊢ ((r - 1) ^ 2) ^ (2 * J) ≤ (4 / 27 * r ^ 3) ^ (2 * J)
  exact pow_le_pow_left₀ (sq_nonneg _) (by nlinarith [mul_nonneg (sq_nonneg (r - 3)) (by linarith : 0 ≤ 4 * r - 3)]) _

noncomputable def evenBound (a k O : ℝ) (j : ℕ) : ℝ := (∏ n ∈ range j, (2 * (n : ℝ) + 1 + a + k)) / O ^ j

open Polynomial
variable {a O Z e k : ℝ} {L : ℝ[X] →ₗ[ℝ] ℝ}

lemma Bootstrap.le (h : Bootstrap a O Z e k L) {p q : ℝ[X]} (H : ∀ r, 0 ≤ r → p.eval r ≤ q.eval r) : L p ≤ L q := by
  simpa using h.pos (q - p) fun r hr => by simpa using H r hr

lemma Bootstrap.abs_le (h : Bootstrap a O Z e k L) {p q : ℝ[X]} (H : ∀ r, 0 ≤ r → |p.eval r| ≤ q.eval r) : |L p| ≤ L q :=
  _root_.abs_le.2 ⟨by rw [← map_neg]; /-> ⊢ L (-q) ≤ L p -/ exact h.le fun r hr => by simpa using (_root_.abs_le.1 (H r hr)).1,
    h.le fun r hr => (_root_.abs_le.1 (H r hr)).2⟩

lemma Bootstrap.high (h : Bootstrap a O Z e k L) (ha : 0 ≤ a) (hk : 0 ≤ k) (hO : 0 < O) {i : ℕ} (hi : (i : ℝ) ≤ 1) (j : ℕ) :
    L (X ^ (2 * j + i)) ≤ evenBound a k O j * L (X ^ i) := by
  induction j with
  --> ⊢ L (X ^ (2 * 0 + i)) ≤ evenBound a k O 0 * L (X ^ i)
  | zero => simp [evenBound]
  | succ j ih =>
    --> ih : L (X ^ (2 * j + i)) ≤ evenBound a k O j * L (X ^ i)
    --> ⊢ L (X ^ (2 * (j + 1) + i)) ≤ evenBound a k O (j + 1) * L (X ^ i)
    have g := h.growth (2 * j + i)
    --> g : O * L (X ^ (2 * j + i + 2)) ≤ (↑(2 * j + i) + a + k) * L (X ^ (2 * j + i))
    have p := h.pos (X ^ (2 * j + i)) fun r hr => by simp; /-> r : ℝ;  hr : 0 ≤ r  ⊢ 0 ≤ r ^ (2 * j + i) -/ positivity
    --> p : 0 ≤ L (X ^ (2 * j + i))
    have m := mul_le_mul_of_nonneg_left ih (by positivity : 0 ≤ 2 * (j : ℝ) + 1 + a + k)
    --> m : (2 * ↑j + 1 + a + k) * L (X ^ (2 * j + i)) ≤ (2 * ↑j + 1 + a + k) * (evenBound a k O j * L (X ^ i))
    have s : O * evenBound a k O (j + 1) = (2 * (j : ℝ) + 1 + a + k) * evenBound a k O j := by
      simp only [evenBound, prod_range_succ, pow_succ]; /-> ⊢ O * ((∏ n ∈ range j, (2 * ↑n + 1 + a + k)) * (2 * ↑j + 1 + a + k) / (O ^ j * O)) = (2 * ↑j + 1 + a + k) * ((∏ n ∈ range j, (2 * ↑n + 1 + a + k)) / O ^ j) -/ field_simp
    refine le_of_mul_le_mul_left ?_ hO
    --> ⊢ O * L (X ^ (2 * (j + 1) + i)) ≤ O * (evenBound a k O (j + 1) * L (X ^ i))
    rw [← mul_assoc, s, show 2 * (j + 1) + i = 2 * j + i + 2 by ring]
    --> ⊢ O * L (X ^ (2 * j + i + 2)) ≤ (2 * ↑j + 1 + a + k) * evenBound a k O j * L (X ^ i)
    push_cast at g; /-> g : O * L (X ^ (2 * j + i + 2)) ≤ (2 * ↑j + ↑i + a + k) * L (X ^ (2 * j + i)) -/ nlinarith

/-- The recursion of the moments of `1 - r`. -/
lemma Bootstrap.row (h : Bootstrap a O Z e k L) (n : ℕ) :
    -(n * (n - 1)) * L ((1 - X) ^ (n - 2)) + n * (n - 1 + a - O) * L ((1 - X) ^ (n - 1))
      + (2 * O * n + Z - e) * L ((1 - X) ^ n) - (O * n - e) * L ((1 - X) ^ (n + 1)) = 0 := by
  have sm : ∀ (c : ℝ) p, c * L p = L (c • p) := by simp
  rw [← h.recur ((1 - X) ^ n), sm, sm, sm, sm, ← map_add, ← map_add, ← map_sub]
  --> ⊢ L (-(↑n * (↑n - 1)) • (1 - X) ^ (n - 2) + (↑n * (↑n - 1 + a - O)) • (1 - X) ^ (n - 1) + (2 * O * ↑n + Z - e) • (1 - X) ^ n - (O * ↑n - e) • (1 - X) ^ (n + 1)) = L (-(X * derivative (derivative ((1 - X) ^ n))) - (C a - C O * X ^ 2) * derivative ((1 - X) ^ n) + (C Z - C e * X) * (1 - X) ^ n)
  refine congrArg L (Polynomial.funext fun r => ?_)
  --> r : ℝ  ⊢ eval r … = eval r …
  rcases n with _ | _ | n
  --> ⊢ eval r (-(↑0 * (↑0 - 1)) • (1 - X) ^ (0 - 2) + (↑0 * (↑0 - 1 + a - O)) • (1 - X) ^ (0 - 1) + (2 * O * ↑0 + Z - e) • (1 - X) ^ 0 - (O * ↑0 - e) • (1 - X) ^ (0 + 1)) = eval r (-(X * derivative (derivative ((1 - X) ^ 0))) - (C a - C O * X ^ 2) * derivative ((1 - X) ^ 0) + (C Z - C e * X) * (1 - X) ^ 0)
  · simp; /-> ⊢ Z - e + e * (1 - r) = Z - e * r -/ ring
  --> ⊢ eval r (-(↑(0 + 1) * (↑(0 + 1) - 1)) • (1 - X) ^ (0 + 1 - 2) + (↑(0 + 1) * (↑(0 + 1) - 1 + a - O)) • (1 - X) ^ (0 + 1 - 1) + (2 * O * ↑(0 + 1) + Z - e) • (1 - X) ^ (0 + 1) - (O * ↑(0 + 1) - e) • (1 - X) ^ (0 + 1 + 1)) = eval r (-(X * derivative (derivative ((1 - X) ^ (0 + 1)))) - (C a - C O * X ^ 2) * derivative ((1 - X) ^ (0 + 1)) + (C Z - C e * X) * (1 - X) ^ (0 + 1))
  · simp; /-> ⊢ a - O + (2 * O + Z - e) * (1 - r) - (O - e) * (1 - r) ^ 2 = a - O * r ^ 2 + (Z - e * r) * (1 - r) -/ ring
  · simp [derivative_pow]; /-> ⊢ -((↑n + 1 + 1) * (↑n + 1) * (1 - r) ^ n) + (↑n + 1 + 1) * (↑n + 1 + a - O) * (1 - r) ^ (n + 1) + (2 * O * (↑n + 1 + 1) + Z - e) * (1 - r) ^ (n + 1 + 1) - (O * (↑n + 1 + 1) - e) * (1 - r) ^ (n + 1 + 1 + 1) = -(r * ((↑n + 1 + 1) * ((↑n + 1) * (1 - r) ^ n))) + (a - O * r ^ 2) * ((↑n + 1 + 1) * (1 - r) ^ (n + 1)) + (Z - e * r) * (1 - r) ^ (n + 1 + 1) -/ ring

/-- The bootstrap's bound. Every energy `e` at which the moment constraints are feasible is within `δ` of `P.lam`. -/
theorem Bootstrap.enclose {P : Par} (h : Bootstrap P.a P.O P.Z e k L) (ha : 0 ≤ P.a) (hO : 0 < P.O) (hZ : 0 < P.Z) (hd : 1 ≤ P.d)
    (hk : 0 ≤ k) (he : e < P.O * k) {q : ℕ → ℝ} {N M J J1 : ℕ} {E T c δ far : ℝ} (ch : Chain P q N 0 0 0 E T)
    (hq : ∀ n, M ≤ n → q n = 0) (hM : M ≤ N) (hJ : N ≤ 4 * J) (c0 : 0 ≤ c) (δ0 : 0 < δ)
    (hpos : ∀ t, 0 ≤ t → t ≤ 1 → c ≤ ∑ n ∈ range M, q n * t ^ n) (hfar : far = (4 / 27) ^ (2 * J) * evenBound P.a k P.O (3 * J))
    (H : P.U N * (1 + far) * E * (P.O * k) <
      δ * P.Z * (c - (∑ n ∈ range M, |q n| + c) * (evenBound P.a k P.O J1 + far) - T * (1 + far))) : |e - P.lam| < δ := by
  have μ1 := h.nonzero
  --> μ1 : 0 < L X
  have farL : ∀ i : ℕ, (i : ℝ) ≤ 1 → (4 / 27) ^ (2 * J) * L (X ^ (2 * (3 * J) + i)) ≤ far * L (X ^ i) := fun i hi => by
    --> i : ℕ;  hi : ↑i ≤ 1  ⊢ (4 / 27) ^ (2 * J) * L (X ^ (2 * (3 * J) + i)) ≤ far * L (X ^ i)
    rw [hfar, mul_assoc]; /-> ⊢ … ≤ (4 / 27) ^ (2 * J) * (evenBound P.a k P.O (3 * J) * L (X ^ i)) -/ exact mul_le_mul_of_nonneg_left (h.high ha hk hO hi _) (by positivity)
  have bd : ∀ i : ℕ, (i : ℝ) ≤ 1 → ∀ n ≤ N, |L ((1 - X) ^ n * X ^ i)| ≤ (1 + far) * L (X ^ i) := fun i hi n hn => by
    --> i : ℕ;  hi : ↑i ≤ 1;  n : ℕ;  hn : n ≤ N  ⊢ |L ((1 - X) ^ n * X ^ i)| ≤ (1 + far) * L (X ^ i)
    refine (h.abs_le (q := X ^ i + (4 / 27 : ℝ) ^ (2 * J) • X ^ (2 * (3 * J) + i)) fun r hr => ?_).trans ?_
    --> r : ℝ;  hr : 0 ≤ r
    --> ⊢ |eval r ((1 - X) ^ n * X ^ i)| ≤ eval r (X ^ i + (4 / 27) ^ (2 * J) • X ^ (2 * (3 * J) + i))
    · simp only [eval_mul, eval_pow, eval_sub, eval_one, eval_X, eval_add, eval_smul, smul_eq_mul]
      --> ⊢ |(1 - r) ^ n * r ^ i| ≤ r ^ i + (4 / 27) ^ (2 * J) * r ^ (2 * (3 * J) + i)
      rw [abs_mul, abs_of_nonneg (pow_nonneg hr i), pow_add]
      --> ⊢ |(1 - r) ^ n| * r ^ i ≤ r ^ i + (4 / 27) ^ (2 * J) * (r ^ (2 * (3 * J)) * r ^ i)
      linarith [mul_le_mul_of_nonneg_right (far_bound hr (hn.trans hJ)) (pow_nonneg hr i)]
    --> ⊢ L (X ^ i + (4 / 27) ^ (2 * J) • X ^ (2 * (3 * J) + i)) ≤ (1 + far) * L (X ^ i)
    · rw [map_add, map_smul, smul_eq_mul]; /-> ⊢ L (X ^ i) + (4 / 27) ^ (2 * J) * L (X ^ (2 * (3 * J) + i)) ≤ (1 + far) * L (X ^ i) -/ linarith [farL i hi]
  have dif : ∀ n, L ((1 - X) ^ n) - L ((1 - X) ^ (n + 1)) = L ((1 - X) ^ n * X) := fun n => by
    --> n : ℕ  ⊢ L ((1 - X) ^ n) - L ((1 - X) ^ (n + 1)) = L ((1 - X) ^ n * X)
    rw [← map_sub]; congr 1; /-> ⊢ (1 - X) ^ n - (1 - X) ^ (n + 1) = (1 - X) ^ n * X -/ ring
  obtain ⟨E0, G, h1, h2⟩ := ch.sound (ν := fun n => L ((1 - X) ^ n)) (B := (1 + far) * L 1) (W := (1 + far) * L X) ha hO hd
    (fun n hn => by simpa using bd 0 (by simp) n hn) (fun n hn => by simpa [dif] using bd 1 (by simp) n hn) h.row le_rfl
  --> E0 : 0 ≤ E;  G : ℝ
  --> h1 : |P.edge (fun n => L ((1 - X) ^ n)) N 0 0 0 - (e - P.lam) * G| ≤ P.U ↑N * ((1 + far) * L 1) * E
  --> h2 : ∑ j ∈ range N, q j * (L ((1 - X) ^ j) - L ((1 - X) ^ (j + 1))) - T * ((1 + far) * L X) ≤ G
  simp only [dif] at h2
  --> h2 : ∑ x ∈ range N, q x * L ((1 - X) ^ x * X) - T * ((1 + far) * L X) ≤ G
  rw [← sum_subset (range_mono hM) fun n _ hn => by simp [hq n (by simpa using hn)]] at h2
  --> h2 : ∑ x ∈ range M, q x * L ((1 - X) ^ x * X) - T * ((1 + far) * L X) ≤ G
  have Q0 : 0 ≤ ∑ n ∈ range M, |q n| := by positivity
  have low := h.le (q := ∑ n ∈ range M, q n • ((1 - X) ^ n * X))
    (p := c • X - (∑ n ∈ range M, |q n| + c) • (X ^ (2 * J1 + 1) + (4 / 27 : ℝ) ^ (2 * J) • X ^ (2 * (3 * J) + 1))) fun r hr => by
      --> r : ℝ;  hr : 0 ≤ r
      --> ⊢ eval r (c • X - (∑ n ∈ range M, |q n| + c) • (X ^ (2 * J1 + 1) + (4 / 27) ^ (2 * J) • X ^ (2 * (3 * J) + 1))) ≤ eval r (∑ n ∈ range M, q n • ((1 - X) ^ n * X))
      simp only [eval_mul, eval_pow, eval_sub, eval_one, eval_X, eval_add, eval_smul, smul_eq_mul, eval_finset_sum,
        ← mul_assoc (q _), ← sum_mul, pow_succ]
      --> ⊢ c * r - (∑ n ∈ range M, |q n| + c) * (r ^ (2 * J1) * r + (4 / 27) ^ (2 * J) * (r ^ (2 * (3 * J)) * r)) ≤ (∑ i ∈ range M, q i * (1 - r) ^ i) * r
      suffices c - (∑ n ∈ range M, |q n| + c) * (r ^ (2 * J1) + (4 / 27 : ℝ) ^ (2 * J) * r ^ (2 * (3 * J)))
        ≤ ∑ n ∈ range M, q n * (1 - r) ^ n by linarith [mul_le_mul_of_nonneg_right this hr]
      rcases le_or_gt r 1 with r1 | r1
      --> r1 : r ≤ 1
      · exact (sub_le_self _ (by positivity)).trans (hpos _ (by linarith) (by linarith))
      --> r1 : 1 < r
      have a1 : 1 ≤ r ^ (2 * J1) := one_le_pow₀ r1.le
      have a2 : 0 ≤ (4 / 27 : ℝ) ^ (2 * J) * r ^ (2 * (3 * J)) := by positivity
      have a3 : |∑ n ∈ range M, q n * (1 - r) ^ n| ≤ (∑ n ∈ range M, |q n|) * (1 + (4 / 27 : ℝ) ^ (2 * J) * r ^ (2 * (3 * J))) := by
        rw [sum_mul]
        --> ⊢ |∑ n ∈ range M, q n * (1 - r) ^ n| ≤ ∑ i ∈ range M, |q i| * (1 + (4 / 27) ^ (2 * J) * r ^ (2 * (3 * J)))
        refine (abs_sum_le_sum_abs _ _).trans (sum_le_sum fun n hn => ?_)
        --> n : ℕ;  hn : n ∈ range M
        --> ⊢ |q n * (1 - r) ^ n| ≤ |q n| * (1 + (4 / 27) ^ (2 * J) * r ^ (2 * (3 * J)))
        rw [abs_mul]; /-> ⊢ |q n| * |(1 - r) ^ n| ≤ |q n| * (1 + (4 / 27) ^ (2 * J) * r ^ (2 * (3 * J))) -/ exact mul_le_mul_of_nonneg_left (far_bound hr (by have := mem_range.1 hn; omega)) (abs_nonneg _)
      nlinarith [(_root_.abs_le.1 a3).1]
  --> low : L (c • X - (∑ n ∈ range M, |q n| + c) • (X ^ (2 * J1 + 1) + (4 / 27) ^ (2 * J) • X ^ (2 * (3 * J) + 1))) ≤ L (∑ n ∈ range M, q n • ((1 - X) ^ n * X))
  simp only [map_sum, map_sub, map_add, map_smul, smul_eq_mul] at low
  --> low : c * L X - (∑ n ∈ range M, |q n| + c) * (L (X ^ (2 * J1 + 1)) + (4 / 27) ^ (2 * J) * L (X ^ (2 * (3 * J) + 1))) ≤ ∑ x ∈ range M, q x * L ((1 - X) ^ x * X)
  have t1 := mul_le_mul_of_nonneg_left (add_le_add (h.high ha hk hO (i := 1) (by simp) J1) (farL 1 (by simp))) (add_nonneg Q0 c0)
  --> t1 : (∑ n ∈ range M, |q n| + c) * (L (X ^ (2 * J1 + 1)) + (4 / 27) ^ (2 * J) * L (X ^ (2 * (3 * J) + 1))) ≤ (∑ n ∈ range M, |q n| + c) * (evenBound P.a k P.O J1 * L (X ^ 1) + far * L (X ^ 1))
  rw [pow_one] at t1
  --> t1 : … ≤ (∑ n ∈ range M, |q n| + c) * (evenBound P.a k P.O J1 * L X + far * L X)
  have g : (c - (∑ n ∈ range M, |q n| + c) * (evenBound P.a k P.O J1 + far) - T * (1 + far)) * L X ≤ |G| := by
    linarith [le_abs_self G]
  generalize c - (∑ n ∈ range M, |q n| + c) * (evenBound P.a k P.O J1 + far) - T * (1 + far) = gain at g H
  --> gain : ℝ;  g : gain * L X ≤ |G|;  H : P.U ↑N * (1 + far) * E * (P.O * k) < δ * P.Z * gain
  rw [show P.edge _ N 0 0 0 = 0 by simp [Par.edge], zero_sub, abs_neg, abs_mul] at h1
  --> h1 : |e - P.lam| * |G| ≤ P.U ↑N * ((1 + far) * L 1) * E
  have d0 : 0 < P.d := by linarith
  have A0 : 0 ≤ P.U N * (1 + far) * E := by rw [hfar, Par.U, evenBound]; /-> ⊢ 0 ≤ ↑N * (P.d * (P.O * ↑N + |P.lam|) + 1 + 2 * ↑N + P.a + P.O) * (1 + (4 / 27) ^ (2 * J) * ((∏ n ∈ range (3 * J), (2 * ↑n + 1 + P.a + k)) / P.O ^ (3 * J))) * E -/ positivity
  by_contra! big
  --> big : δ ≤ |e - P.lam|  ⊢ False
  refine (mul_lt_mul_of_pos_right H μ1).not_ge ?_
  --> ⊢ δ * P.Z * gain * L X ≤ P.U ↑N * (1 + far) * E * (P.O * k) * L X
  calc _ = P.Z * (δ * (gain * L X)) := by ring
    _ ≤ P.Z * (δ * |G|) := by gcongr
    _ ≤ P.Z * (|e - P.lam| * |G|) := by gcongr
    _ ≤ P.Z * (P.U N * ((1 + far) * L 1) * E) := by gcongr
    _ = P.U N * (1 + far) * E * e * L X := by linear_combination (P.U N * (1 + far) * E) * h.first
    _ ≤ _ := by gcongr

end Cert
end Dot

/-! ## From the checked certificates to the claim -/
namespace Dot
section Common
open Finset
open Numerics hiding Om

lemma parameters : freq = frequency ∧ magn = field ∧ gfac = gFactor ∧ 0 < frequency ∧ 0 ≤ field ∧ 0 ≤ gFactor := by
  unfold freq frequency magn field gfac gFactor; /-> ⊢ 0.25 = 0.25 ∧ 1.2 = 1.2 ∧ 3e-2 = 3e-2 ∧ 0 < 0.25 ∧ 0 ≤ 1.2 ∧ 0 ≤ 3e-2 -/ norm_num

lemma Om_eq : Numerics.Om = Om := by rw [Numerics.Om, Om, parameters.1, parameters.2.1]
lemma Om_pos : 0 < Om := by have := parameters.2.2.2.1; unfold Om; /-> this : 0 < frequency  ⊢ 0 < √(frequency ^ 2 + field ^ 2 / 4) -/ positivity
lemma energy_eq (l x) : energy l x = level l x := by rw [energy, level, Om_eq, parameters.2.1, parameters.2.2.1]

noncomputable def par (i : ℕ) : Par := ⟨aa i, oo i, rad i, ll i, if i < nlong then den else 1⟩

def Certified (i : ℕ) : Prop := Chain (par i) (qq i) (order i) 0 0 0 (Numerics.residual i) (drift i)

lemma short_chain (F : Facts) {i : ℕ} (hi : i < ncert) (hl : ¬ i < nlong) : Certified i := by
  obtain ⟨-, F2, F3, -⟩ := F
  --> F2 : ∀ i < ncert, 0 < rad i ∧ 0 < delta i ∧ 0 ≤ least i ∧ 0 < head i ∧ head i < order i ∧ oo i / 2 + rad i * √(oo i) < oo i * ↑(Numerics.slope i) ∧ (∀ j < nabel, 0 ≤ abel i (j + 1) (head i - 1)) ∧ (∀ n < head i, 0 ≤ abel i nabel n) ∧ 0 < slack i
  --> F3 : ∀ i < ncert, i < nlong ∨ 0 ≤ drift i ∧ ∑ n ∈ range (order i), |column i n| / (↑n + 1) ≤ Numerics.residual i
  obtain ⟨-, -, -, -, hM, -⟩ := F2 i hi
  --> hM : head i < order i
  obtain ⟨T0, hE⟩ := (F3 i hi).resolve_left hl
  --> T0 : 0 ≤ drift i;  hE : ∑ n ∈ range (order i), |column i n| / (↑n + 1) ≤ Numerics.residual i
  have key : ∀ n : ℕ, Chain (par i) (qq i) n (qq i (n - 1) * (n - 1).factorial) (qq i n * n.factorial) (qq i (n + 1) * (n + 1).factorial)
      (∑ j ∈ range n, |column i j| / (j + 1)) 0 := by
    intro n
    --> n : ℕ
    induction n with
    --> ⊢ Chain (par i) (qq i) 0 (qq i (0 - 1) * ↑(0 - 1).factorial) (qq i 0 * ↑(Nat.factorial 0)) (qq i (0 + 1) * ↑(0 + 1).factorial) (∑ j ∈ range 0, |column i j| / (↑j + 1)) 0
    | zero => exact Chain.start _ _ _
    | succ n ih =>
      --> ih : Chain (par i) (qq i) n (qq i (n - 1) * ↑(n - 1).factorial) (qq i n * ↑n.factorial) (qq i (n + 1) * ↑(n + 1).factorial) (∑ j ∈ range n, |column i j| / (↑j + 1)) 0
      --> ⊢ Chain (par i) (qq i) (n + 1) (qq i (n + 1 - 1) * ↑(n + 1 - 1).factorial) (qq i (n + 1) * ↑(n + 1).factorial) (qq i (n + 1 + 1) * ↑(n + 1 + 1).factorial) (∑ j ∈ range (n + 1), |column i j| / (↑j + 1)) 0
      refine ih.step.jump (le_of_eq ?_) (by simp [Par.F, par, hl, n.factorial_ne_zero])
      --> ⊢ ∑ j ∈ range n, |column i j| / (↑j + 1) + (|qq i (n + 1 - 1) * ↑(n + 1 - 1).factorial - qq i n * ↑n.factorial| + |qq i (n + 1) * ↑(n + 1).factorial - qq i (n + 1) * ↑(n + 1).factorial| + |qq i (n + 1 + 1) * ↑(n + 1 + 1).factorial - (par i).next (↑n) (qq i (n - 1) * ↑(n - 1).factorial) (qq i n * ↑n.factorial) (qq i (n + 1) * ↑(n + 1).factorial)|) / (par i).F (n + 1) = ∑ j ∈ range (n + 1), |column i j| / (↑j + 1)
      have e : qq i (n + 1 + 1) * (n + 1 + 1).factorial - (par i).next n (qq i (n - 1) * (n - 1).factorial) (qq i n * n.factorial)
          (qq i (n + 1) * (n + 1).factorial) = column i n * n.factorial := by
        cases n <;> simp [Par.next, par, hl, column, Nat.factorial_succ] <;> ring
      rw [e, sum_range_succ]
      --> ⊢ … + (… + |column i n * ↑n.factorial|) / (par i).F (n + 1) = ∑ x ∈ range n, |column i x| / (↑x + 1) + |column i n| / (↑n + 1)
      simp [Par.F, par, hl, Nat.factorial_succ]; /-> ⊢ |column i n| * ↑n.factorial / ((↑n + 1) * ↑n.factorial) = |column i n| / (↑n + 1) -/ field_simp
  have z : ∀ n, head i ≤ n → qq i n = 0 := fun n hn => if_neg hn.not_gt
  refine (key (order i)).jump ?_ T0
  --> ⊢ ∑ j ∈ range (order i), |column i j| / (↑j + 1) + (|0 - qq i (order i - 1) * ↑(order i - 1).factorial| + |0 - qq i (order i) * ↑(order i).factorial| + |0 - qq i (order i + 1) * ↑(order i + 1).factorial|) / (par i).F (order i) ≤ Numerics.residual i
  rw [z _ (by omega), z _ (by omega), z _ (by omega)]
  --> ⊢ … + (|0 - 0 * ↑(order i - 1).factorial| + |0 - 0 * ↑(order i).factorial| + |0 - 0 * ↑(order i + 1).factorial|) / (par i).F (order i) ≤ Numerics.residual i
  simpa using hE

lemma enclosure (F : Facts) (long : ∀ i < nlong, Certified i) {i : ℕ} (hi : i < ncert) :
    ∃ x, lowest i ≤ x ∧ x ≤ (ll i + delta i) / rad i ^ 2 ∧ Pos (ang i) Om 1 x ∧ ∀ y, x < y → Node (ang i) Om 1 y := by
  have ch : Certified i := if hl : i < nlong then long i hl else short_chain F hi hl
  obtain ⟨d1, F2, -⟩ := F
  --> d1 : 1 ≤ den
  --> F2 : ∀ i < ncert, 0 < rad i ∧ 0 < delta i ∧ 0 ≤ least i ∧ 0 < head i ∧ head i < order i ∧ oo i / 2 + rad i * √(oo i) < oo i * ↑(Numerics.slope i) ∧ (∀ j < nabel, 0 ≤ abel i (j + 1) (head i - 1)) ∧ (∀ n < head i, 0 ≤ abel i nabel n) ∧ 0 < slack i
  obtain ⟨R0, δ0, c0, M0, hM, hk, A1, A2, H⟩ := F2 i hi
  --> R0 : 0 < rad i;  δ0 : 0 < delta i;  c0 : 0 ≤ least i;  M0 : 0 < head i;  hM : head i < order i
  --> hk : oo i / 2 + rad i * √(oo i) < oo i * ↑(Numerics.slope i)
  --> A1 : ∀ j < nabel, 0 ≤ abel i (j + 1) (head i - 1);  A2 : ∀ n < head i, 0 ≤ abel i nabel n
  --> H : 0 < slack i
  have O0 : 0 < oo i := by rw [oo, Om_eq]; /-> ⊢ 0 < Om * rad i ^ 2 -/ exact mul_pos Om_pos (by positivity)
  obtain ⟨e, -, he, ⟨f, sol, hp⟩, N, B⟩ := sector (ang i) O0 R0.le
  --> e : ℝ;  he : e ≤ oo i / 2 + rad i * √(oo i);  f : ℝ → ℝ;  sol : Sol (ang i) (oo i) (rad i) e f
  --> hp : ∀ (r : ℝ), 0 ≤ r → 0 < f r ∧ 0 ≤ deriv f r;  N : ∀ (x : ℝ), e < x → Node (ang i) (oo i) (rad i) x
  --> B : ∀ (k : ℕ), e < oo i * ↑k → ∃ L, Bootstrap (2 * ↑(ang i) + 1) (oo i) (rad i) e (↑k) L
  obtain ⟨L, hL⟩ := B _ (he.trans_lt hk)
  --> L : Polynomial ℝ →ₗ[ℝ] ℝ;  hL : Bootstrap (2 * ↑(ang i) + 1) (oo i) (rad i) e (↑(Numerics.slope i)) L
  have near : |e - ll i| < delta i := by
    refine Bootstrap.enclose (P := par i) (J := order i / 4 + 1) (J1 := cutoff i) hL (by simp only [par, aa]; positivity) O0 R0
      (by simp only [par]; split_ifs <;> simp [d1]) (by positivity) (he.trans_lt hk) ch (fun n hn => if_neg hn.not_gt) hM.le
      (by omega) c0 δ0 (fun t t0 t1 => ?_) rfl (sub_pos.1 H)
    --> t : ℝ;  t0 : 0 ≤ t;  t1 : t ≤ 1  ⊢ least i ≤ ∑ n ∈ range (head i), qq i n * t ^ n
    have := abel_pos (S := Numerics.abel i) (M := head i - 1) (fun j n => by rw [Numerics.abel]; simp) A1
      (fun n hn => A2 n (by omega)) t0 t1
    --> this : 0 ≤ ∑ n ∈ range (head i - 1 + 1), abel i 0 n * t ^ n
    have z : ∀ n, Numerics.abel i 0 n = qq i n - if n = 0 then least i else 0 := fun n => by rw [Numerics.abel]; /-> n : ℕ  ⊢ (if 0 = 0 then qq i n - if n = 0 then least i else 0 else abel i (0 - 1) n + if n = 0 then 0 else abel i 0 (n - 1)) = qq i n - if n = 0 then least i else 0 -/ simp
    rw [Nat.sub_add_cancel M0] at this
    --> this : 0 ≤ ∑ n ∈ range (head i), abel i 0 n * t ^ n
    simpa [z, sub_mul, M0] using this
  rw [abs_lt] at near
  --> near : -delta i < e - ll i ∧ e - ll i < delta i
  rw [oo, Om_eq] at sol N
  --> sol : Sol (ang i) (Om * rad i ^ 2) (rad i) e f
  --> N : ∀ (x : ℝ), e < x → Node (ang i) (Om * rad i ^ 2) (rad i) x
  obtain ⟨s, d⟩ := sol.scale R0
  --> s : Sol (ang i) Om 1 (e / rad i ^ 2) fun r => f (r / rad i)
  --> d : (deriv fun r => f (r / rad i)) = fun r => deriv f (r / rad i) * (1 / rad i)
  refine ⟨e / rad i ^ 2, by unfold lowest; gcongr; linarith, by gcongr; linarith, ⟨_, s, fun r hr => ?_⟩, fun y hy => ?_⟩
  --> r : ℝ;  hr : 0 ≤ r  ⊢ 0 < f (r / rad i) ∧ 0 ≤ deriv (fun r => f (r / rad i)) r
  · obtain ⟨a, b⟩ := hp (r / rad i) (by positivity)
    --> a : 0 < f (r / rad i);  b : 0 ≤ deriv f (r / rad i)
    exact ⟨a, by rw [d]; /-> ⊢ 0 ≤ (fun r => deriv f (r / rad i) * (1 / rad i)) r -/ positivity⟩
  --> y : ℝ;  hy : e / rad i ^ 2 < y
  · obtain ⟨g, sg, z, z0, gz⟩ := N _ ((div_lt_iff₀ (by positivity)).1 hy)
    --> g : ℝ → ℝ;  sg : Sol (ang i) (Om * rad i ^ 2) (rad i) (y * rad i ^ 2) g;  z : ℝ;  z0 : 0 < z
    --> gz : g z = 0
    have := (sg.scale R0).1
    --> this : Sol (ang i) Om 1 (y * rad i ^ 2 / rad i ^ 2) fun r => g (r / rad i)
    rw [mul_div_cancel_right₀ _ (by positivity)] at this
    --> this : Sol (ang i) Om 1 y fun r => g (r / rad i)
    exact ⟨_, this, z * rad i, by positivity, by simpa [R0.ne'] using gz⟩

theorem bounds (F : Facts) (long : ∀ i < nlong, Certified i) {lo hi : ℝ} (h1 : lo ≤ best)
    (h2 : energy (ang 0) ((ll 0 + delta 0) / rad 0 ^ 2) < hi) : Claim lo ∧ ¬Claim hi := by
  have enc := @enclosure F long
  --> enc : ∀ {i : ℕ}, i < ncert → ∃ x, lowest i ≤ x ∧ x ≤ (ll i + delta i) / rad i ^ 2 ∧ Pos (ang i) Om 1 x ∧ ∀ (y : ℝ), x < y → Node (ang i) Om 1 y
  obtain ⟨-, -, -, n0, F5, F6, -⟩ := F
  --> n0 : 0 < ncert
  --> F5 : ∀ l < nsector, l = ang 0 ∨ which l < ncert ∧ l ≤ ang (which l) ∧ best ≤ energy l (lowest (which l))
  --> F6 : best ≤ 2 * Numerics.Om + (Numerics.Om - magn / 2) * ↑nsector - gfac * magn / 2
  obtain ⟨-, eB, eg, -, B0, g0⟩ := parameters
  --> eB : magn = field;  eg : gfac = gFactor;  B0 : 0 ≤ field;  g0 : 0 ≤ gFactor
  have mono : ∀ l {x y}, x ≤ y → level l x ≤ level l y := fun l x y h => by unfold level; /-> l : ℕ;  x y : ℝ;  h : x ≤ y  ⊢ 2 * Om + (Om - field / 2) * ↑l + x - gFactor * field / 2 * ↑(l % 2) ≤ 2 * Om + (Om - field / 2) * ↑l + y - gFactor * field / 2 * ↑(l % 2) -/ linarith
  obtain ⟨x, x1, x2, P, N⟩ := enc n0
  --> x : ℝ;  x1 : lowest 0 ≤ x;  x2 : x ≤ (ll 0 + delta 0) / rad 0 ^ 2;  P : Pos (ang 0) Om 1 x
  --> N : ∀ (y : ℝ), x < y → Node (ang 0) Om 1 y
  rw [energy_eq] at h2
  --> h2 : level (ang 0) ((ll 0 + delta 0) / rad 0 ^ 2) < hi
  refine ⟨claim_lower B0 g0 fun n => ?_, claim_upper Om_pos N ((mono _ x2).trans_lt h2)⟩
  --> n : ℕ  ⊢ ∃ l x, n ≤ l ∧ Pos l Om 1 x ∧ lo ≤ level n x
  rcases lt_or_ge n nsector with hn | hn
  --> hn : n < nsector
  · rcases F5 n hn with rfl | ⟨a, b, c⟩
    --> hn : ang 0 < nsector  ⊢ ∃ l x, ang 0 ≤ l ∧ Pos l Om 1 x ∧ lo ≤ level (ang 0) x
    · rw [best, energy_eq] at h1; /-> h1 : lo ≤ level (ang 0) (lowest 0) -/ exact ⟨_, x, le_rfl, P, h1.trans (mono _ x1)⟩
    --> a : which n < ncert;  b : n ≤ ang (which n);  c : best ≤ energy n (lowest (which n))
    · obtain ⟨y, y1, -, P, -⟩ := enc a
      --> y : ℝ;  y1 : lowest (which n) ≤ y;  P : Pos (ang (which n)) Om 1 y
      rw [energy_eq] at c; /-> c : best ≤ level n (lowest (which n)) -/ exact ⟨_, y, b, P, (h1.trans c).trans (mono _ y1)⟩
  --> hn : nsector ≤ n
  obtain ⟨y, y0, -, P, -⟩ := sector n Om_pos zero_le_one
  --> y : ℝ;  y0 : 0 ≤ y;  P : Pos n Om 1 y
  refine ⟨n, y, le_rfl, P, ?_⟩
  --> ⊢ lo ≤ level n y
  have a : (nsector : ℝ) ≤ n := by exact_mod_cast hn
  have b : ((n % 2 : ℕ) : ℝ) ≤ 1 := by exact_mod_cast (by omega : n % 2 ≤ 1)
  rw [Om_eq, eB, eg] at F6
  --> F6 : best ≤ 2 * Om + (Om - field / 2) * ↑nsector - gFactor * field / 2
  unfold level; /-> ⊢ lo ≤ 2 * Om + (Om - field / 2) * ↑n + y - gFactor * field / 2 * ↑(n % 2) -/ nlinarith [Om_ge, mul_nonneg g0 B0]

end Common
end Dot

/-! ## Long arithmetic: truncated products, Toom's method and Newton's interpolation -/
namespace Dot
section Digits
open Finset

def val (ξ : ℝ) (L : ℕ) (a : ℕ → ℝ) : ℝ := ∑ j ∈ range L, a j * ξ ^ j
def nrm (L : ℕ) (a : ℕ → ℝ) : ℝ := ∑ j ∈ range L, |a j|
def cut (L : ℕ) (a : ℕ → ℝ) (j : ℕ) : ℝ := if j < L then a j else 0
def conv (a b : ℕ → ℝ) (j : ℕ) : ℝ := ∑ l ∈ range (j + 1), a l * b (j - l)

lemma nrm_nonneg (L a) : 0 ≤ nrm L a := by unfold nrm; positivity

lemma val_congr {ξ L} {a b : ℕ → ℝ} (h : ∀ j < L, a j = b j) : val ξ L a = val ξ L b :=
  sum_congr rfl fun j hj => by rw [h j (mem_range.1 hj)]

lemma val_sum (ξ L n) (a : ℕ → ℕ → ℝ) : val ξ L (fun j => ∑ i ∈ range n, a i j) = ∑ i ∈ range n, val ξ L (a i) := by
  simp only [val, sum_mul]; /-> ⊢ ∑ x ∈ range L, ∑ i ∈ range n, a i x * ξ ^ x = ∑ i ∈ range n, ∑ j ∈ range L, a i j * ξ ^ j -/ exact sum_comm

lemma val_mul (ξ L c) (a : ℕ → ℝ) : val ξ L (fun j => c * a j) = c * val ξ L a := by simp only [val, mul_sum, mul_assoc]
lemma val_mul' (ξ L c) (a : ℕ → ℝ) : val ξ L (fun j => a j * c) = c * val ξ L a := by simp only [mul_comm _ c, val_mul]

lemma sum_cut (n L : ℕ) (g : ℕ → ℝ) : ∑ j ∈ range n, (if j < L then g j else 0) = ∑ j ∈ range L, if j < n then g j else 0 := by
  rw [← sum_filter, ← sum_filter]; congr 1; ext; /-> ⊢ a✝ ∈ {a ∈ range n | a < L} ↔ a✝ ∈ {a ∈ range L | a < n} -/ simp [and_comm]

lemma conv_err {ξ : ℝ} (x0 : 0 ≤ ξ) (x1 : ξ ≤ 1) (n La Lb : ℕ) (a b : ℕ → ℝ) :
    |val ξ n (conv (cut La a) (cut Lb b)) - val ξ La a * val ξ Lb b| ≤ nrm La a * nrm Lb b * ξ ^ n := by
  have e : val ξ n (conv (cut La a) (cut Lb b)) = ∑ l ∈ range La, ∑ j ∈ range Lb, if l + j < n then a l * b j * ξ ^ (l + j) else 0 := by
    calc _ = ∑ j ∈ range n, ∑ l ∈ range (j + 1), (fun l i => cut La a l * cut Lb b i * ξ ^ (l + i)) l (j - l) := by
          refine sum_congr rfl fun j _ => ?_
          --> j : ℕ;  x✝ : j ∈ range n  ⊢ conv (cut La a) (cut Lb b) j * ξ ^ j = …
          rw [conv, sum_mul]; refine sum_congr rfl fun l hl => ?_
          --> l : ℕ;  hl : l ∈ range (j + 1)
          --> ⊢ cut La a l * cut Lb b (j - l) * ξ ^ j = (fun l i => cut La a l * cut Lb b i * ξ ^ (l + i)) l (j - l)
          simp only [Nat.add_sub_cancel' (mem_range_succ_iff.1 hl)]
      _ = ∑ l ∈ range n, if l < La then ∑ j ∈ range (n - l), if j < Lb then a l * b j * ξ ^ (l + j) else 0 else 0 := by
          rw [sum_range_diag_flip n fun l i => cut La a l * cut Lb b i * ξ ^ (l + i)]; refine sum_congr rfl fun l _ => ?_
          --> l : ℕ;  x✝ : l ∈ range n  ⊢ ∑ k ∈ range (n - l), cut La a l * cut Lb b k * ξ ^ (l + k) = …
          by_cases h : l < La <;> simp [cut, h]
      _ = _ := by
          rw [sum_cut]; refine sum_congr rfl fun l _ => ?_
          --> l : ℕ;  x✝ : l ∈ range La  ⊢ (if l < n then … else 0) = …
          rw [sum_cut]; simp only [Nat.lt_sub_iff_add_lt']
          --> ⊢ (if l < n then ∑ x ∈ range Lb, if l + x < n then a l * b x * ξ ^ (l + x) else 0 else 0) = ∑ x ∈ range Lb, if l + x < n then a l * b x * ξ ^ (l + x) else 0
          split_ifs with h
          --> h : l < n  ⊢ (∑ x ∈ range Lb, …) = …
          · rfl
          --> h : ¬l < n  ⊢ 0 = ∑ x ∈ range Lb, if l + x < n then a l * b x * ξ ^ (l + x) else 0
          · exact (sum_eq_zero fun j _ => if_neg (by omega)).symm
  rw [e, val, val, nrm, nrm, sum_mul_sum, sum_mul_sum, sum_mul, ← sum_sub_distrib]
  --> ⊢ |∑ x ∈ range La, ((∑ j ∈ range Lb, if x + j < n then a x * b j * ξ ^ (x + j) else 0) - ∑ j ∈ range Lb, a x * ξ ^ x * (b j * ξ ^ j))| ≤ ∑ i ∈ range La, (∑ j ∈ range Lb, |a i| * |b j|) * ξ ^ n
  refine (abs_sum_le_sum_abs _ _).trans (sum_le_sum fun l _ => ?_)
  --> l : ℕ;  x✝ : l ∈ range La
  --> ⊢ |(∑ j ∈ range Lb, if l + j < n then a l * b j * ξ ^ (l + j) else 0) - ∑ j ∈ range Lb, a l * ξ ^ l * (b j * ξ ^ j)| ≤ (∑ j ∈ range Lb, |a l| * |b j|) * ξ ^ n
  rw [sum_mul, ← sum_sub_distrib]
  --> ⊢ |∑ x ∈ range Lb, ((if l + x < n then a l * b x * ξ ^ (l + x) else 0) - a l * ξ ^ l * (b x * ξ ^ x))| ≤ ∑ i ∈ range Lb, |a l| * |b i| * ξ ^ n
  refine (abs_sum_le_sum_abs _ _).trans (sum_le_sum fun j _ => ?_)
  --> j : ℕ;  x✝ : j ∈ range Lb
  --> ⊢ |(if l + j < n then a l * b j * ξ ^ (l + j) else 0) - a l * ξ ^ l * (b j * ξ ^ j)| ≤ |a l| * |b j| * ξ ^ n
  rw [show a l * ξ ^ l * (b j * ξ ^ j) = a l * b j * ξ ^ (l + j) by ring]
  --> ⊢ |(if l + j < n then a l * b j * ξ ^ (l + j) else 0) - a l * b j * ξ ^ (l + j)| ≤ |a l| * |b j| * ξ ^ n
  split_ifs with h
  --> h : l + j < n  ⊢ |a l * b j * ξ ^ (l + j) - a l * b j * ξ ^ (l + j)| ≤ |a l| * |b j| * ξ ^ n
  · rw [sub_self, abs_zero]; /-> ⊢ 0 ≤ |a l| * |b j| * ξ ^ n -/ positivity
  --> h : ¬l + j < n  ⊢ |0 - a l * b j * ξ ^ (l + j)| ≤ |a l| * |b j| * ξ ^ n
  · rw [zero_sub, abs_neg, abs_mul, abs_mul, abs_of_nonneg (pow_nonneg x0 _)]
    --> ⊢ |a l| * |b j| * ξ ^ (l + j) ≤ |a l| * |b j| * ξ ^ n
    exact mul_le_mul_of_nonneg_left (pow_le_pow_of_le_one x0 x1 (by omega)) (by positivity)

lemma sum_tiles (g n : ℕ) (f : ℕ → ℝ) : ∑ i ∈ range (g * n), f i = ∑ B ∈ range n, ∑ b ∈ range g, f (g * B + b) := by
  induction n with
  | zero => simp
  | succ n ih => rw [Nat.mul_succ, sum_range_add, ih, sum_range_succ]

lemma toom {g P : ℕ} {pw inv : ℕ → ℕ → ℝ} {D : ℝ} (hP : P = 2 * g - 1) (hpw : ∀ u w p, pw (u + w) p = pw u p * pw w p)
    (h : ∀ u < P, ∀ w < P, ∑ p ∈ range P, pw u p * inv p w = if u = w then D else 0) {α : ℕ} (hα : α < g) (a t : ℕ → ℝ) :
    ∑ p ∈ range P, pw α p * ((∑ b ∈ range g, pw (g - 1 - b) p * a b) * ∑ u ∈ range P, inv p u * t u)
      = D * ∑ b ∈ range g, a b * t (α + (g - 1 - b)) := by
  simp only [sum_mul_sum]; simp only [mul_sum]
  --> ⊢ ∑ x ∈ range P, ∑ x_1 ∈ range g, ∑ i ∈ range P, pw α x * (pw (g - 1 - x_1) x * a x_1 * (inv x i * t i)) = ∑ i ∈ range g, D * (a i * t (α + (g - 1 - i)))
  rw [sum_comm]; refine sum_congr rfl fun b _ => ?_
  --> b : ℕ;  x✝ : b ∈ range g
  --> ⊢ ∑ x ∈ range P, ∑ i ∈ range P, pw α x * (pw (g - 1 - b) x * a b * (inv x i * t i)) = D * (a b * t (α + (g - 1 - b)))
  have lt : α + (g - 1 - b) < P := by omega
  rw [sum_comm, sum_congr rfl (g := fun u => (if α + (g - 1 - b) = u then D else 0) * (a b * t u))]
  --> ⊢ ∑ u ∈ range P, (if α + (g - 1 - b) = u then D else 0) * (a b * t u) = D * (a b * t (α + (g - 1 - b)))
  · simp [lt]
  --> ⊢ ∀ x ∈ range P, ∑ x_1 ∈ range P, pw α x_1 * (pw (g - 1 - b) x_1 * a b * (inv x_1 x * t x)) = (if α + (g - 1 - b) = x then D else 0) * (a b * t x)
  · intro u hu
    --> u : ℕ;  hu : u ∈ range P
    --> ⊢ ∑ x ∈ range P, pw α x * (pw (g - 1 - b) x * a b * (inv x u * t u)) = (if α + (g - 1 - b) = u then D else 0) * (a b * t u)
    rw [← h _ lt u (mem_range.1 hu), sum_mul]; /-> ⊢ … = ∑ i ∈ range P, pw (α + (g - 1 - b)) i * inv i u * (a b * t u) -/ exact sum_congr rfl fun p _ => by rw [hpw]; /-> p : ℕ;  x✝ : p ∈ range P  ⊢ pw α p * (pw (g - 1 - b) p * a b * (inv p u * t u)) = pw α p * pw (g - 1 - b) p * inv p u * (a b * t u) -/ ring

/-- Polynomials in `k` and `x` of degree at most `d`, where `x` counts twice. -/
inductive Deg (d : ℕ) : (ℝ → ℝ → ℝ) → Prop
  | mono (c : ℝ) (i j : ℕ) : i + 2 * j ≤ d → Deg d fun k x => c * (k ^ i * x ^ j)
  | add {F G} : Deg d F → Deg d G → Deg d fun k x => F k x + G k x

lemma Deg.of_eq {d F G} (h : Deg d F) (e : ∀ k x, G k x = F k x) : Deg d G := by rwa [funext₂ e]

lemma Deg.mul {d F} (h : Deg d F) (e : ℕ) (c : ℝ) (i j : ℕ) (le : d + i + 2 * j ≤ e := by omega) :
    Deg e fun k x => c * k ^ i * x ^ j * F k x := by
  induction h with
  --> c' : ℝ;  i' j' : ℕ;  h : i' + 2 * j' ≤ d
  --> ⊢ Deg e fun k x => c * k ^ i * x ^ j * (fun k x => c' * (k ^ i' * x ^ j')) k x
  | mono c' i' j' h => exact (Deg.mono (c * c') (i + i') (j + j') (by omega)).of_eq fun k x => by ring
  --> a✝¹ : Deg d F✝;  a✝ : Deg d G✝;  a : Deg e fun k x => c * k ^ i * x ^ j * F✝ k x
  --> b : Deg e fun k x => c * k ^ i * x ^ j * G✝ k x
  --> ⊢ Deg e fun k x => c * k ^ i * x ^ j * (fun k x => F✝ k x + G✝ k x) k x
  | add _ _ a b => exact (a.add b).of_eq fun k x => by ring

lemma Deg.const (d c) : Deg d fun _ _ => c := (Deg.mono c 0 0 (by omega)).of_eq (by simp)

def dif (i : ℕ) (f : ℕ → ℝ) : ℝ := ∑ k ∈ range (i + 1), (-1) ^ (i - k) * (i.choose k : ℝ) * f k
def fall (x : ℝ) (j : ℕ) : ℝ := ∏ l ∈ range j, (x - l)

lemma dif_add (i) (f g : ℕ → ℝ) : dif i (fun k => f k + g k) = dif i f + dif i g := by simp [dif, mul_add, sum_add_distrib]
lemma dif_mul (i c) (f : ℕ → ℝ) : dif i (fun k => c * f k) = c * dif i f := by simp only [dif, mul_sum, mul_left_comm c]
lemma dif_mul' (i c) (f : ℕ → ℝ) : dif i (fun k => f k * c) = dif i f * c := by simp only [mul_comm _ c, dif_mul]
lemma dif_sum (i n) (f : ℕ → ℕ → ℝ) : dif i (fun k => ∑ t ∈ range n, f t k) = ∑ t ∈ range n, dif i (f t) := by
  simp only [dif, mul_sum]; /-> ⊢ ∑ x ∈ range (i + 1), ∑ i_1 ∈ range n, (-1) ^ (i - x) * ↑(i.choose x) * f i_1 x = ∑ t ∈ range n, ∑ k ∈ range (i + 1), (-1) ^ (i - k) * ↑(i.choose k) * f t k -/ exact sum_comm
lemma dif_congr {i} {f g : ℕ → ℝ} (h : ∀ k ≤ i, f k = g k) : dif i f = dif i g :=
  sum_congr rfl fun k hk => by rw [h k (mem_range_succ_iff.1 hk)]

lemma dif_eq (i) (f : ℝ → ℝ) : dif i (fun k => f k) = (fwdDiff 1)^[i] f 0 := by simp [fwdDiff_iter_eq_sum_shift, dif]

lemma dif_pow {i a : ℕ} (h : a < i) : dif i (fun k => (k : ℝ) ^ a) = 0 := by
  rw [dif_eq i (· ^ a), fwdDiff_iter_pow_eq_zero_of_lt h]; /-> ⊢ 0 0 = 0 -/ rfl

lemma newton_nat {a n : ℕ} (h : a < n) (k : ℕ) : (k : ℝ) ^ a = ∑ i ∈ range n, k.choose i * dif i fun k => (k : ℝ) ^ a := by
  have := shift_eq_sum_fwdDiff_iter (1 : ℝ) (fun x : ℝ => x ^ a) k 0
  --> this : (0 + k • 1) ^ a = ∑ k_1 ∈ range (k + 1), k.choose k_1 • (fwdDiff 1)^[k_1] (fun x => x ^ a) 0
  simp only [← dif_eq, nsmul_eq_mul, zero_add, mul_one] at this
  --> this : ↑k ^ a = ∑ x ∈ range (k + 1), ↑(k.choose x) * dif x fun k => ↑k ^ a
  rw [this, sum_subset (range_mono (le_max_left (k + 1) n)), sum_subset (range_mono (le_max_right (k + 1) n))]
  --> ⊢ ∀ x ∈ range (max (k + 1) n), x ∉ range n → (↑(k.choose x) * dif x fun k => ↑k ^ a) = 0
  · intro i _ hi; /-> i : ℕ;  a✝ : i ∈ range (max (k + 1) n);  hi : i ∉ range n  ⊢ (↑(k.choose i) * dif i fun k => ↑k ^ a) = 0 -/ rw [dif_pow (by simp at hi; omega), mul_zero]
  --> ⊢ ∀ x ∈ range (max (k + 1) n), x ∉ range (k + 1) → (↑(k.choose x) * dif x fun k => ↑k ^ a) = 0
  · intro i _ hi; rw [Nat.choose_eq_zero_of_lt (by simp at hi; omega)]; /-> i : ℕ;  a✝ : i ∈ range (max (k + 1) n);  hi : i ∉ range (k + 1)  ⊢ (↑0 * dif i fun k => ↑k ^ a) = 0 -/ simp

open Polynomial in
lemma newton_real {a n : ℕ} (h : a < n) (x : ℝ) : x ^ a = ∑ j ∈ range n, dif j (fun k => (k : ℝ) ^ a) / j.factorial * fall x j := by
  have : (X ^ a : ℝ[X]) = ∑ j ∈ range n, C (dif j (fun k => (k : ℝ) ^ a) / j.factorial) * descPochhammer ℝ j := by
    refine eq_of_infinite_eval_eq _ _ (Set.infinite_of_injective_forall_mem Nat.cast_injective fun k : ℕ => ?_)
    --> k : ℕ  ⊢ ↑k ∈ {x | eval x (X ^ a) = eval x (∑ j ∈ range n, …)}
    simp only [Set.mem_setOf_eq, eval_pow, eval_X, eval_finset_sum, eval_mul, eval_C, descPochhammer_eval_eq_descFactorial,
      Nat.descFactorial_eq_factorial_mul_choose]
    --> ⊢ ↑k ^ a = ∑ x ∈ range n, (dif x fun k => ↑k ^ a) / ↑x.factorial * ↑(x.factorial * k.choose x)
    rw [newton_nat h]; /-> ⊢ (∑ i ∈ range n, ↑(k.choose i) * dif i fun k => ↑k ^ a) = … -/ exact sum_congr rfl fun j _ => by push_cast; /-> j : ℕ;  x✝ : j ∈ range n  ⊢ (↑(k.choose j) * dif j fun k => ↑k ^ a) = (dif j fun k => ↑k ^ a) / ↑j.factorial * (↑j.factorial * ↑(k.choose j)) -/ field_simp
  simpa [eval_finset_sum, descPochhammer_eval_eq_prod_range, fall] using congrArg (eval x) this

lemma Deg.newton {d n : ℕ} {F} (h : Deg d F) (hn : d < n) (k : ℕ) (x : ℝ) : F k x = ∑ i ∈ range n, k.choose i *
    ∑ j ∈ range ((n + 1 - i) / 2), dif j (fun l => dif i fun k => F k l) / j.factorial * fall x j := by
  induction h with
  --> a✝¹ : Deg d F✝;  a✝ : Deg d G✝
  --> a : F✝ (↑k) x = ∑ i ∈ range n, ↑(k.choose i) * ∑ j ∈ range ((n + 1 - i) / 2), (dif j fun l => dif i fun k => F✝ ↑k ↑l) / ↑j.factorial * fall x j
  --> b : G✝ (↑k) x = ∑ i ∈ range n, ↑(k.choose i) * ∑ j ∈ range ((n + 1 - i) / 2), (dif j fun l => dif i fun k => G✝ ↑k ↑l) / ↑j.factorial * fall x j
  --> ⊢ (fun k x => F✝ k x + G✝ k x) (↑k) x = ∑ i ∈ range n, ↑(k.choose i) * ∑ j ∈ range ((n + 1 - i) / 2), (dif j fun l => dif i fun k => (fun k x => F✝ k x + G✝ k x) ↑k ↑l) / ↑j.factorial * fall x j
  | add _ _ a b => simp only [dif_add, add_div, add_mul, sum_add_distrib, mul_add, ← a, ← b]
  | mono c a b h =>
    --> c : ℝ;  a b : ℕ;  h : a + 2 * b ≤ d
    --> ⊢ (fun k x => c * (k ^ a * x ^ b)) (↑k) x = ∑ i ∈ range n, ↑(k.choose i) * ∑ j ∈ range ((n + 1 - i) / 2), (dif j fun l => dif i fun k => (fun k x => c * (k ^ a * x ^ b)) ↑k ↑l) / ↑j.factorial * fall x j
    simp only [dif_mul, dif_mul']
    --> ⊢ c * (↑k ^ a * x ^ b) = ∑ x_1 ∈ range n, ↑(k.choose x_1) * ∑ x_2 ∈ range ((n + 1 - x_1) / 2), c * ((dif x_1 fun k => ↑k ^ a) * dif x_2 fun k => ↑k ^ b) / ↑x_2.factorial * fall x x_2
    rw [newton_nat (by omega : a < n) k, sum_mul, mul_sum]
    --> ⊢ ∑ i ∈ range n, c * ((↑(k.choose i) * dif i fun k => ↑k ^ a) * x ^ b) = …
    refine sum_congr rfl fun i _ => ?_
    --> i : ℕ;  x✝ : i ∈ range n
    --> ⊢ … = ↑(k.choose i) * ∑ x_1 ∈ range ((n + 1 - i) / 2), c * ((dif i fun k => ↑k ^ a) * dif x_1 fun k => ↑k ^ b) / ↑x_1.factorial * fall x x_1
    rcases lt_or_ge a i with hi | hi
    --> hi : a < i
    · simp [dif_pow hi]
    --> hi : i ≤ a
    rw [newton_real (by omega : b < (n + 1 - i) / 2) x]
    --> ⊢ c * (… * ∑ j ∈ range ((n + 1 - i) / 2), (dif j fun k => ↑k ^ b) / ↑j.factorial * fall x j) = …
    simp only [mul_sum]; /-> ⊢ ∑ i_1 ∈ range ((n + 1 - i) / 2), c * (… * ((dif i_1 fun k => ↑k ^ b) / ↑i_1.factorial * fall x i_1)) = ∑ i_1 ∈ range ((n + 1 - i) / 2), ↑(k.choose i) * (c * ((dif i fun k => ↑k ^ a) * dif i_1 fun k => ↑k ^ b) / ↑i_1.factorial * fall x i_1) -/ exact sum_congr rfl fun j _ => by ring

/-- Entry `r` of the state after `t` exact steps from step `n`. -/
def Par.run (P : Par) : ℕ → ℝ → ℕ → ℝ → ℝ → ℝ → ℝ
  | 0, _, r, x, y, z => if r = 0 then x else if r = 1 then y else z
  | t + 1, n, r, x, y, z => P.run t (n + 1) r y z (P.next n x y z)

lemma Par.run_linear (P : Par) (t n r) : ∃ A B C, ∀ x y z, P.run t n r x y z = A * x + B * y + C * z := by
  induction t generalizing n with
  --> ⊢ ∃ A B C, ∀ (x y z : ℝ), P.run 0 n r x y z = A * x + B * y + C * z
  | zero => simp only [Par.run]; split_ifs; /-> h✝ : r = 0  ⊢ ∃ A B C, ∀ (x y z : ℝ), x = A * x + B * y + C * z -/ exacts [⟨1, 0, 0, by simp⟩, ⟨0, 1, 0, by simp⟩, ⟨0, 0, 1, by simp⟩]
  | succ t ih =>
    --> ih : ∀ (n : ℝ), ∃ A B C, ∀ (x y z : ℝ), P.run t n r x y z = A * x + B * y + C * z
    --> ⊢ ∃ A B C, ∀ (x y z : ℝ), P.run (t + 1) n r x y z = A * x + B * y + C * z
    obtain ⟨A, B, C, h⟩ := ih (n + 1)
    --> A B C : ℝ;  h : ∀ (x y z : ℝ), P.run t (n + 1) r x y z = A * x + B * y + C * z
    exact ⟨C * P.next n 1 0 0, A + C * P.next n 0 1 0, B + C * P.next n 0 0 1, fun x y z => by simp only [Par.run, h, Par.next]; /-> x y z : ℝ  ⊢ (long) -/ ring⟩

lemma run_deg (a O Z d m : ℝ) (r t : ℕ) {e : ℕ} {x y z} (s : ℝ) (hx : Deg e x) (hy : Deg (e + 1) y) (hz : Deg (e + 2) z) :
    Deg (e + t + 2) fun k l => (Par.mk a O Z l d).run t (m * k + s) r (x k l) (y k l) (z k l) := by
  induction t generalizing e x y z s with
  | zero =>
    --> ⊢ Deg (e + 0 + 2) fun k l => … 0 (m * k + s) r (x k l) (y k l) (z k l)
    simp only [Par.run]; split_ifs
    --> h✝ : r = 0  ⊢ Deg (e + 0 + 2) fun k l => x k l
    exacts [(hx.mul (e + 2) 1 0 0).of_eq (by simp), (hy.mul (e + 2) 1 0 0).of_eq (by simp), hz]
  | succ t ih =>
    --> ih : ∀ {e : ℕ} {x y z : ℝ → ℝ → ℝ} (s : ℝ), Deg e x → Deg (e + 1) y → Deg (e + 2) z → Deg (e + t + 2) fun k l => { a := a, O := O, Z := Z, lam := l, d := d }.run t (m * k + s) r (x k l) (y k l) (z k l)
    --> ⊢ Deg (e + (t + 1) + 2) fun k l => … (t + 1) (m * k + s) r (x k l) (y k l) (z k l)
    simp only [Par.run, add_assoc _ s 1]
    --> ⊢ Deg (e + (t + 1) + 2) fun k l => … t (m * k + (s + 1)) r (y k l) (z k l) ({ a := a, O := O, Z := Z, lam := l, d := d }.next (m * k + s) (x k l) (y k l) (z k l))
    rw [show e + (t + 1) = e + 1 + t by omega]
    --> ⊢ Deg (e + 1 + t + 2) …
    refine ih (s + 1) hy hz ?_
    --> ⊢ Deg (e + 1 + 2) fun k l => … (m * k + s) (x k l) (y k l) (z k l)
    exact ((((((((((hz.mul (e + 3) (d * m) 1 0).add (hz.mul (e + 3) (d * (s + a - O)) 0 0)).add
      (hy.mul (e + 3) (d ^ 2 * 2 * O * m) 1 0)).add (hy.mul (e + 3) (d ^ 2 * (2 * O * s + Z)) 0 0)).add
      (hy.mul (e + 3) (-d ^ 2) 0 1)).add (hx.mul (e + 3) (d ^ 3 * m) 1 1)).add (hx.mul (e + 3) (d ^ 3 * s) 0 1)).add
      (hx.mul (e + 3) (-d ^ 3 * O * m ^ 2) 2 0)).add (hx.mul (e + 3) (-d ^ 3 * O * m * (2 * s - 1)) 1 0)).add
      (hx.mul (e + 3) (-d ^ 3 * O * s * (s - 1)) 0 0)).of_eq fun k l => by simp only [Par.next]; /-> k l : ℝ  ⊢ (long) -/ ring

end Digits
end Dot

/-! ## The long computation in numerics.py is a moment certificate -/
namespace Dot
section Long
open Finset hiding falling
open Numerics hiding Om norm

lemma X_one : 1 ≤ X := one_le_pow₀ one_le_two
lemma X_pos : 0 < X := one_pos.trans_le X_one
lemma xi_pos : 0 < xi := one_div_pos.2 X_pos
lemma xi_le : xi ≤ 1 := (div_le_one X_pos).2 X_one
lemma X_xi (n : ℕ) : X ^ n * xi ^ n = 1 := by rw [← mul_pow, xi, mul_one_div_cancel X_pos.ne', one_pow]
lemma BIG_pos : 0 < BIG := mul_pos (by norm_num) X_pos
lemma small_le (x) : |small x| ≤ 2 := by unfold small; split_ifs with h; /-> h : |x| ≤ 2  ⊢ |x| ≤ 2 -/ exacts [h, by simp]
lemma frac_le (x) : |frac x| ≤ 2 := small_le _
lemma low_le (x y) : |low x y| ≤ 2 := small_le _

noncomputable def carried (h : ℕ) (c f g : ℕ → ℝ) (j : ℕ) : ℝ :=
  glue j h (c (j + h)) (c (j + h - 1)) (c (j + h - 2)) (c (j + h - 3)) (f (j + h)) (f (j + h - 1)) (g (j + h - 1)) (g (j + h - 2))

lemma carried_err {h L : ℕ} (h3 : h ≤ 3) (L2 : 2 ≤ L) (c : ℕ → ℝ) {f g : ℕ → ℝ} (hf : ∀ j, |f j| ≤ 2) (hg : ∀ j, |g j| ≤ 2) :
    |val xi L (carried h c f g) - X ^ h * val xi (L + h) c| ≤ 4 * X * xi ^ L := by
  obtain ⟨n, rfl⟩ := Nat.exists_eq_add_of_le' L2
  --> n : ℕ;  L2 : 2 ≤ n + 2
  --> ⊢ |val xi (n + 2) (carried h c f g) - X ^ h * val xi (n + 2 + h) c| ≤ 4 * X * xi ^ (n + 2)
  have X0 := X_pos
  --> X0 : 0 < X
  have x0 := xi_pos
  --> x0 : 0 < xi
  have e : val xi (n + 2) (carried h c f g) = X ^ h * val xi (n + 2 + h) c - (f (n + h + 1) + g (n + h)) * (X * xi ^ (n + 2)) := by
    clear L2
    induction n with
    --> ⊢ val xi (0 + 2) (carried h c f g) = X ^ h * val xi (0 + 2 + h) c - (f (0 + h + 1) + g (0 + h)) * (X * xi ^ (0 + 2))
    | zero => interval_cases h <;> simp [val, sum_range_succ, carried, glue, xi] <;> field_simp <;> ring
    | succ n ih =>
      --> ih : val xi (n + 2) (carried h c f g) = X ^ h * val xi (n + 2 + h) c - (f (n + h + 1) + g (n + h)) * (X * xi ^ (n + 2))
      --> ⊢ val xi (n + 1 + 2) (carried h c f g) = X ^ h * val xi (n + 1 + 2 + h) c - (f (n + 1 + h + 1) + g (n + 1 + h)) * (X * xi ^ (n + 1 + 2))
      unfold val at ih ⊢
      --> ih : ∑ j ∈ range (n + 2), carried h c f g j * xi ^ j = X ^ h * ∑ j ∈ range (n + 2 + h), c j * xi ^ j - …
      --> ⊢ ∑ j ∈ range (n + 1 + 2), carried h c f g j * xi ^ j = X ^ h * ∑ j ∈ range (n + 1 + 2 + h), c j * xi ^ j - …
      rw [show n + 1 + 2 + h = n + 2 + h + 1 by omega, sum_range_succ, ih, sum_range_succ _ (n + 2 + h), carried, glue,
        if_neg (by omega), if_neg (by omega), if_neg (by omega), if_neg (by omega), show n + 2 + h - 1 = n + h + 1 by omega,
        show n + 2 + h - 2 = n + h by omega, show n + 1 + h + 1 = n + 2 + h by omega, show n + 1 + h = n + h + 1 by omega]
      --> ⊢ X ^ h * ∑ j ∈ range (n + 2 + h), c j * xi ^ j - (f (n + h + 1) + g (n + h)) * (X * xi ^ (n + 2)) + (c (n + 2 + h) - f (n + 2 + h) + (f (n + h + 1) * X - g (n + h + 1)) + g (n + h) * X) * xi ^ (n + 2) = X ^ h * (∑ x ∈ range (n + 2 + h), c x * xi ^ x + c (n + 2 + h) * xi ^ (n + 2 + h)) - (f (n + 2 + h) + g (n + h + 1)) * (X * xi ^ (n + 1 + 2))
      generalize ∑ j ∈ range (n + 2 + h), c j * xi ^ j = S
      --> S : ℝ  ⊢ X ^ h * S - … + … = X ^ h * (S + c (n + 2 + h) * xi ^ (n + 2 + h)) - …
      simp only [xi, one_div, inv_pow]; field_simp; /-> ⊢ (X ^ h * S * X ^ (n + 2) - (f (n + h + 1) + g (n + h)) * X + …) * X ^ (n + 2 + h) * X ^ (n + 1 + 2) = X ^ (n + 2) * (X ^ h * (S * X ^ (n + 2 + h) + c (n + 2 + h)) * X ^ (n + 1 + 2) - X * X ^ (n + 2 + h) * (f (n + 2 + h) + g (n + h + 1))) -/ ring
  rw [e, sub_sub_cancel_left, abs_neg, abs_mul, abs_of_pos (a := X * _) (by positivity), mul_assoc]
  --> ⊢ |f (n + h + 1) + g (n + h)| * (X * xi ^ (n + 2)) ≤ 4 * (X * xi ^ (n + 2))
  exact mul_le_mul_of_nonneg_right (by linarith [abs_add_le (f (n + h + 1)) (g (n + h)), hf (n + h + 1), hg (n + h)]) (by positivity)

/-- The assertions about the long certificate, by name. -/
structure LongFacts : Prop where
  den1 : 1 ≤ den
  link : ang 0 = angle ∧ rad 0 = radius ∧ delta 0 ≤ width / 10 ^ places ∧ order 0 = stride * nblock
  lamB : nrm len0 lamc ≤ BIG
  fallB : ∀ l < half, ∀ t < nroot, nrm len0 (falling (4 * l) t) ≤ BIG
  coefB : ∀ i < deg, ∀ r < 3, ∀ c < 3, nrm len1 (coef r c i) ≤ BIG ∧
    ∑ t ∈ range nroot, ∑ l ∈ range ((deg + 1 - i) / 2), |newton t r c i l| * fallingError l
      + X ^ 2 * xi ^ lead * (4 * X * xi ^ len1) ≤ coefError
  toomA : ∀ u < pA, ∀ w < pA, ∑ p ∈ range pA, powA u p * invA p w = if u = w then denA else 0
  toomB : ∀ u < pB, ∀ w < pB, ∑ p ∈ range pB, powB u p * invB p w = if u = w then denB else 0
  sizes : 0 < gA ∧ 0 < gB ∧ stride + 3 ≤ deg ∧ len1 + lead = len0 ∧ lead ≤ 3 ∧ 2 ≤ len1 ∧ (nroot = 1 ∨ nroot = 2) ∧
    0 < nseg ∧ drift 0 / nseg < 1
  plan : ∀ k < nblock, need k = keep (k + 1) + shift k ∧ shift k ≤ 3 ∧ 2 ≤ keep (k + 1) ∧ need k ≤ most (k / gA) ∧
    need k ≤ len1 ∧ expo (k + 1) + shift k + lead = expo k + 4
  error : ∑ k ∈ range nblock, 3 * blockError k / Numerics.norm (k + 1)
    + (∑ r ∈ range 3, |X ^ expo nblock * val xi (keep nblock) (saved nseg r)|) / Numerics.norm nblock ≤ Numerics.residual 0
  segs : ∀ s < nseg, Numerics.segment s ≤ drift 0 / nseg
  root : nroot = 2 → |val xi len0 rootDigit - theta| ≤ X * xi ^ len0

lemma longFacts (F : Facts) (root : nroot = 2 → |val xi len0 rootDigit - theta| ≤ X * xi ^ len0) : LongFacts := by
  obtain ⟨a, -, -, -, -, -, b, c, d, e, f, g, h, i, j, k, -⟩ := F
  --> a : 1 ≤ den
  --> b : ang 0 = angle ∧ rad 0 = radius ∧ delta 0 ≤ width / 10 ^ places ∧ order 0 = stride * (nseg * (gA * ntile))
  --> c : ∑ j ∈ range len0, |lamc j| ≤ BIG
  --> d : ∀ l < half, ∀ t < nroot, ∑ j ∈ range len0, |falling (4 * l) t j| ≤ BIG
  --> e : ∀ i < deg, ∀ r < 3, ∀ c < 3, ∑ j ∈ range len1, |coef r c i j| ≤ BIG ∧ ∑ t ∈ range nroot, ∑ l ∈ range ((deg + 1 - i) / 2), |newton t r c i l| * fallingError l + X ^ 2 * xi ^ lead * (4 * X * xi ^ len1) ≤ coefError
  --> f : ∀ u < pA, ∀ w < pA, ∑ p ∈ range pA, powA u p * invA p w = if u = w then denA else 0
  --> g : ∀ u < pB, ∀ w < pB, ∑ p ∈ range pB, powB u p * invB p w = if u = w then denB else 0
  --> h : 0 < gA ∧ 0 < gB ∧ stride + 3 ≤ deg ∧ len1 + lead = len0 ∧ lead ≤ 3 ∧ 2 ≤ len1 ∧ (nroot = 1 ∨ nroot = 2) ∧ 0 < nseg ∧ drift 0 / ↑nseg < 1
  --> i : ∀ k < nblock, need k = keep (k + 1) + shift k ∧ shift k ≤ 3 ∧ 2 ≤ keep (k + 1) ∧ need k ≤ most (k / gA) ∧ need k ≤ len1 ∧ expo (k + 1) + shift k + lead = expo k + 4
  --> j : ∑ k ∈ range nblock, 3 * blockError k / Numerics.norm (k + 1) + (∑ r ∈ range 3, |X ^ expo nblock * ∑ j ∈ range (keep nblock), saved nseg r j * xi ^ j|) / Numerics.norm nblock ≤ Numerics.residual 0
  --> k : ∀ s < nseg, Numerics.segment s ≤ drift 0 / ↑nseg
  exact ⟨a, b, c, d, e, f, g, h, i, j, k, root⟩

lemma falling_cut (l t) : falling (4 * l) t = cut len0 (falling (4 * l) t) := by
  funext j; unfold cut; split_ifs with h
  --> j : ℕ;  h : j < len0  ⊢ falling (4 * l) t j = falling (4 * l) t j
  · rfl
  --> j : ℕ;  h : ¬j < len0  ⊢ falling (4 * l) t j = 0
  · rw [falling]; simp [h]

lemma falling_err (H : LongFacts) {t : ℕ} (ht : t < nroot) (l : ℕ) (hl : l < half) :
    |val xi len0 (falling (4 * l) t) - theta ^ t * fall lam l| ≤ fallingError l := by
  obtain ⟨-, -, -, s4, -, s6, s7, -⟩ := H.sizes
  --> s4 : len1 + lead = len0;  s6 : 2 ≤ len1;  s7 : nroot = 1 ∨ nroot = 2
  have X0 := X_pos
  --> X0 : 0 < X
  have x0 := xi_pos
  --> x0 : 0 < xi
  induction l with
  | zero =>
    --> hl : 0 < half  ⊢ |val xi len0 (falling (4 * 0) t) - theta ^ t * fall lam 0| ≤ fallingError 0
    rw [fallingError, if_pos rfl, val_congr (b := if t = 0 then fun j => if j = 0 then 1 else 0 else rootDigit)
      fun j hj => by rw [falling]; /-> j : ℕ;  hj : j < len0  ⊢ (long) -/ by_cases t0 : t = 0 <;> simp [hj, t0]]
    --> ⊢ |val xi len0 (if t = 0 then fun j => if j = 0 then 1 else 0 else rootDigit) - theta ^ t * fall lam 0| ≤ X * xi ^ len0
    obtain rfl | rfl : t = 0 ∨ t = 1 := by omega
    --> ⊢ |val xi len0 (if 0 = 0 then fun j => if j = 0 then 1 else 0 else rootDigit) - theta ^ 0 * fall lam 0| ≤ X * xi ^ len0
    · simp [val, fall, show 0 < len0 by omega]; /-> ⊢ 0 ≤ X * xi ^ len0 -/ positivity
    --> ⊢ |val xi len0 (if 1 = 0 then fun j => if j = 0 then 1 else 0 else rootDigit) - theta ^ 1 * fall lam 0| ≤ X * xi ^ len0
    · simpa [fall] using H.root (by omega)
  | succ l ih =>
    --> ih : l < half → |val xi len0 (falling (4 * l) t) - theta ^ t * fall lam l| ≤ fallingError l
    --> hl : l + 1 < half
    --> ⊢ |val xi len0 (falling (4 * (l + 1)) t) - theta ^ t * fall lam (l + 1)| ≤ fallingError (l + 1)
    have ih := ih (by omega)
    --> ih : |val xi len0 (falling (4 * l) t) - theta ^ t * fall lam l| ≤ fallingError l
    have e1 : falling (4 * l + 1) t = fun j => (conv (falling (4 * l) t) lamc j - l * falling (4 * l) t j) * xi ^ 2 := by
      funext j; rw [falling, if_neg (by omega), if_pos (by omega), show (4 * l + 1) / 4 = l by omega]; /-> j : ℕ  ⊢ (∑ l_1 ∈ range (j + 1), falling (4 * l + 1 - 1) t l_1 * lamc (j - l_1) - ↑l * falling (4 * l + 1 - 1) t j) * xi2 = … -/ rfl
    have a := carried_err (h := 2) (L := len0) (by omega) (by omega) (falling (4 * l + 1) t)
      (f := falling (4 * l + 2) t) (g := falling (4 * l + 3) t)
      (fun j => by rw [falling, if_neg (by omega), if_neg (by omega), if_pos (by omega)]; /-> j : ℕ  ⊢ |frac (falling (4 * l + 2 - 1) t j)| ≤ 2 -/ exact frac_le _)
      (fun j => by rw [falling, if_neg (by omega), if_neg (by omega), if_neg (by omega), if_pos (by omega)]; /-> j : ℕ  ⊢ |low (falling (4 * l + 3 - 1) t j) (falling (4 * l + 3 - 1) t (min (j + 1) (len0 + 2)))| ≤ 2 -/ exact low_le _ _)
    --> a : |val xi len0 (carried 2 (falling (4 * l + 1) t) (falling (4 * l + 2) t) (falling (4 * l + 3) t)) - X ^ 2 * val xi (len0 + 2) (falling (4 * l + 1) t)| ≤ 4 * X * xi ^ len0
    rw [← val_congr (a := falling (4 * (l + 1)) t) (L := len0) fun j hj => by
      --> j : ℕ;  hj : j < len0
      --> ⊢ falling (4 * (l + 1)) t j = carried 2 (falling (4 * l + 1) t) (falling (4 * l + 2) t) (falling (4 * l + 3) t) j
      rw [falling, if_neg (by omega), if_neg (by omega), if_neg (by omega), if_neg (by omega), if_pos hj,
        show 4 * (l + 1) - 3 = 4 * l + 1 by omega, show 4 * (l + 1) - 2 = 4 * l + 2 by omega,
        show 4 * (l + 1) - 1 = 4 * l + 3 by omega]; rfl] at a
    --> a : |val xi len0 (falling (4 * (l + 1)) t) - …| ≤ 4 * X * xi ^ len0
    have b := conv_err x0.le xi_le (len0 + 2) len0 len0 (falling (4 * l) t) lamc
    --> b : |val xi (len0 + 2) (conv (cut len0 (falling (4 * l) t)) (cut len0 lamc)) - val xi len0 (falling (4 * l) t) * val xi len0 lamc| ≤ nrm len0 (falling (4 * l) t) * nrm len0 lamc * xi ^ (len0 + 2)
    rw [← falling_cut, show cut len0 lamc = lamc from funext fun j => by unfold cut lamc; split_ifs <;> rfl] at b
    --> b : |val xi (len0 + 2) (conv (falling (4 * l) t) lamc) - …| ≤ …
    have b := b.trans (mul_le_mul_of_nonneg_right (mul_le_mul (H.fallB l (by omega) t ht) H.lamB (nrm_nonneg _ _) BIG_pos.le) (by positivity))
    --> b : … ≤ BIG * BIG * xi ^ (len0 + 2)
    have e2 : val xi (len0 + 2) (falling (4 * l) t) = val xi len0 (falling (4 * l) t) := by
      rw [falling_cut, val, sum_range_succ, sum_range_succ, cut, cut, if_neg (by omega), if_neg (by omega)]; /-> ⊢ ∑ x ∈ range len0, cut len0 (falling (4 * l) t) x * xi ^ x + 0 * xi ^ len0 + 0 * xi ^ (len0 + 1) = val xi len0 (cut len0 (falling (4 * l) t)) -/ simp [val]
    have e3 : X ^ 2 * val xi (len0 + 2) (falling (4 * l + 1) t)
        = val xi (len0 + 2) (conv (falling (4 * l) t) lamc) - l * val xi len0 (falling (4 * l) t) := by
      rw [e1, val_mul', ← mul_assoc, X_xi, one_mul, ← e2, ← val_mul]; /-> ⊢ (val xi (len0 + 2) fun j => conv (falling (4 * l) t) lamc j - ↑l * falling (4 * l) t j) = … - val xi (len0 + 2) fun j => ↑l * falling (4 * l) t j -/ simp only [val, sub_mul, sum_sub_distrib]
    have c := mul_le_mul_of_nonneg_right ih (abs_nonneg (lam - l))
    --> c : |val xi len0 (falling (4 * l) t) - theta ^ t * fall lam l| * |lam - ↑l| ≤ fallingError l * |lam - ↑l|
    rw [← abs_mul] at c
    --> c : |(val xi len0 (falling (4 * l) t) - theta ^ t * fall lam l) * (lam - ↑l)| ≤ fallingError l * |lam - ↑l|
    rw [e3] at a
    --> a : |… - (val xi (len0 + 2) (conv (falling (4 * l) t) lamc) - ↑l * val xi len0 (falling (4 * l) t))| ≤ 4 * X * xi ^ len0
    rw [show val xi len0 lamc = lam from rfl] at b
    --> b : |… - val xi len0 (falling (4 * l) t) * lam| ≤ BIG * BIG * xi ^ (len0 + 2)
    rw [fallingError, if_neg (by omega), Nat.add_sub_cancel, fall, prod_range_succ, ← fall]
    --> ⊢ |… - theta ^ t * (fall lam l * (lam - ↑l))| ≤ fallingError l * |lam - ↑l| + BIG * BIG * xi ^ (len0 + 2) + 4 * X * xi ^ len0
    rw [abs_le] at a b c ⊢
    --> a : -(4 * X * xi ^ len0) ≤ … ∧ val xi len0 (falling (4 * (l + 1)) t) - (val xi (len0 + 2) (conv (falling (4 * l) t) lamc) - ↑l * val xi len0 (falling (4 * l) t)) ≤ 4 * X * xi ^ len0
    --> b : -(BIG * BIG * xi ^ (len0 + 2)) ≤ … ∧ val xi (len0 + 2) (conv (falling (4 * l) t) lamc) - val xi len0 (falling (4 * l) t) * lam ≤ BIG * BIG * xi ^ (len0 + 2)
    --> c : -(fallingError l * |lam - ↑l|) ≤ … ∧ (val xi len0 (falling (4 * l) t) - theta ^ t * fall lam l) * (lam - ↑l) ≤ fallingError l * |lam - ↑l|
    --> ⊢ -(… + 4 * X * xi ^ len0) ≤ val xi len0 (falling (4 * (l + 1)) t) - theta ^ t * (fall lam l * (lam - ↑l)) ∧ val xi len0 (falling (4 * (l + 1)) t) - theta ^ t * (fall lam l * (lam - ↑l)) ≤ fallingError l * |lam - ↑l| + BIG * BIG * xi ^ (len0 + 2) + 4 * X * xi ^ len0
    constructor <;> linarith [a.1, a.2, b.1, b.2, c.1, c.2]

noncomputable def parAt (x : ℝ) : Par := ⟨alpha, theta / den, radius, x, den⟩

/-- The exact matrix of block `k`. -/
noncomputable def mat (r c : ℕ) (k x : ℝ) : ℝ := (parAt x).run stride (stride * k) r (unit c 0) (unit c 1) (unit c 2)

lemma square_eq : square = (den * radius ^ 2) ^ 2 * (freq ^ 2 + magn ^ 2 / 4) := by
  unfold square den radius freq magn; /-> ⊢ 90336313600 = (1 * 680 ^ 2) ^ 2 * (0.25 ^ 2 + 1.2 ^ 2 / 4) -/ norm_num

lemma walk_eq (d0 : den ≠ 0) (l : ℝ) (t n r x y z) : walk t n r (den ^ 2 * l) (den ^ 3 * l) x y z = (parAt l).run t n r x y z := by
  induction t generalizing n x y z with
  --> ⊢ walk 0 n r (den ^ 2 * l) (den ^ 3 * l) x y z = (parAt l).run 0 (↑n) r x y z
  | zero => rw [walk]; /-> ⊢ (if 0 = 0 then if r = 0 then x else if r = 1 then y else z else walk (0 - 1) (n + 1) r (den ^ 2 * l) (den ^ 3 * l) y z (cA n * z + (cB n - den ^ 2 * l) * y + (↑n * (den ^ 3 * l) - cC n) * x)) = (parAt l).run 0 (↑n) r x y z -/ rfl
  | succ t ih =>
    --> ih : ∀ (n : ℕ) (x y z : ℝ), walk t n r (den ^ 2 * l) (den ^ 3 * l) x y z = (parAt l).run t (↑n) r x y z
    --> ⊢ walk (t + 1) n r (den ^ 2 * l) (den ^ 3 * l) x y z = (parAt l).run (t + 1) (↑n) r x y z
    rw [walk, if_neg (by omega), Nat.add_sub_cancel, ih, Par.run, Nat.cast_succ]
    --> ⊢ (parAt l).run t (↑n + 1) r y z (cA n * z + (cB n - den ^ 2 * l) * y + (↑n * (den ^ 3 * l) - cC n) * x) = (parAt l).run t (↑n + 1) r y z ((parAt l).next (↑n) x y z)
    congr 1; simp only [cA, cB, cC, Par.next, parAt]; field_simp; /-> ⊢ (den * (↑n + alpha) - theta) * z + den * (↑n * theta * 2 + den * radius - den * l) * y + den ^ 2 * ↑n * (den * l - theta * (↑n - 1)) * x = (den * (↑n + alpha) - theta) * z + den * (↑n * theta * 2 + den * radius - den * l) * y - den ^ 2 * ↑n * x * (theta * (↑n - 1) - den * l) -/ ring

lemma walk2_eq (d0 : den ≠ 0) (l : ℝ) (t n r x y z xx yy zz) :
    walk2 t n 0 r (den ^ 2 * (radius - l)) (den ^ 3 * l) x y z xx yy zz + theta * walk2 t n 1 r (den ^ 2 * (radius - l)) (den ^ 3 * l) x y z xx yy zz
      = (parAt l).run t n r (x + theta * xx) (y + theta * yy) (z + theta * zz) := by
  have sq : square = theta ^ 2 := (Real.sq_sqrt (by rw [square_eq]; positivity)).symm
  induction t generalizing n x y z xx yy zz with
  --> ⊢ walk2 0 n 0 r (den ^ 2 * (radius - l)) (den ^ 3 * l) x y z xx yy zz + theta * walk2 0 n 1 r (den ^ 2 * (radius - l)) (den ^ 3 * l) x y z xx yy zz = (parAt l).run 0 (↑n) r (x + theta * xx) (y + theta * yy) (z + theta * zz)
  | zero => rw [walk2, walk2.eq_1 0 n 1]; simp only [Par.run, if_true, one_ne_zero, if_false]; /-> ⊢ ((if r = 0 then x else if r = 1 then y else z) + theta * if r = 0 then xx else if r = 1 then yy else zz) = if r = 0 then x + theta * xx else if r = 1 then y + theta * yy else z + theta * zz -/ split_ifs <;> rfl
  | succ t ih =>
    --> ih : ∀ (n : ℕ) (x y z xx yy zz : ℝ), walk2 t n 0 r (den ^ 2 * (radius - l)) (den ^ 3 * l) x y z xx yy zz + theta * walk2 t n 1 r (den ^ 2 * (radius - l)) (den ^ 3 * l) x y z xx yy zz = (parAt l).run t (↑n) r (x + theta * xx) (y + theta * yy) (z + theta * zz)
    --> ⊢ walk2 (t + 1) n 0 r (den ^ 2 * (radius - l)) (den ^ 3 * l) x y z xx yy zz + theta * walk2 (t + 1) n 1 r (den ^ 2 * (radius - l)) (den ^ 3 * l) x y z xx yy zz = (parAt l).run (t + 1) (↑n) r (x + theta * xx) (y + theta * yy) (z + theta * zz)
    rw [walk2, walk2.eq_1 (t + 1) n 1, if_neg t.succ_ne_zero, if_neg t.succ_ne_zero, Nat.add_sub_cancel, ih, Par.run, Nat.cast_succ]
    --> ⊢ (parAt l).run t (↑n + 1) r (y + theta * yy) (z + theta * zz) (dA n * z + den ^ 2 * (radius - l) * y + ↑n * (den ^ 3 * l) * x + square * (dB n * yy - zz - dC n * xx) + theta * (dA n * zz + den ^ 2 * (radius - l) * yy + ↑n * (den ^ 3 * l) * xx + (dB n * y - z - dC n * x))) = (parAt l).run t (↑n + 1) r (y + theta * yy) (z + theta * zz) ((parAt l).next (↑n) (x + theta * xx) (y + theta * yy) (z + theta * zz))
    congr 1; simp only [dA, dB, dC, Par.next, parAt, sq]; field_simp; ring

lemma Par.run_add (P : Par) (s t n r x y z) :
    P.run (t + s) n r x y z = P.run t (n + s) r (P.run s n 0 x y z) (P.run s n 1 x y z) (P.run s n 2 x y z) := by
  induction s generalizing n x y z with
  --> ⊢ P.run (t + 0) n r x y z = P.run t (n + ↑0) r (P.run 0 n 0 x y z) (P.run 0 n 1 x y z) (P.run 0 n 2 x y z)
  | zero => simp [Par.run]
  --> ih : ∀ (n x y z : ℝ), P.run (t + s) n r x y z = P.run t (n + ↑s) r (P.run s n 0 x y z) (P.run s n 1 x y z) (P.run s n 2 x y z)
  --> ⊢ P.run (t + (s + 1)) n r x y z = P.run t (n + ↑(s + 1)) r (P.run (s + 1) n 0 x y z) (P.run (s + 1) n 1 x y z) (P.run (s + 1) n 2 x y z)
  | succ s ih => rw [← add_assoc]; simp only [Par.run, ih]; congr 1; push_cast; /-> ⊢ n + 1 + ↑s = n + (↑s + 1) -/ ring

/-- The number with parts `x` and `xx`. If `theta` is a whole number, only the first part is used. -/
def Parts (x xx v : ℝ) : Prop := x + theta * xx = v ∧ (nroot = 1 → xx = 0)

lemma mix_eq (H : LongFacts) {l k : ℕ} (h : k + 2 * l < deg) (a r : ℕ) {x y z xx yy zz u v w} (hx : Parts x xx u) (hy : Parts y yy v) (hz : Parts z zz w) :
    Parts (mix l k a r square x y z xx yy zz) (mix l k a r 1 xx yy zz x y z)
      ((parAt l).run (start (a + 1) - start a) (stride * k + start a : ℕ) r u v w) := by
  have d0 : den ≠ 0 := by linarith [H.den1]
  have sq : square = theta ^ 2 := (Real.sq_sqrt (by rw [square_eq]; positivity)).symm
  obtain ⟨A, B, C, lin⟩ := (parAt l).run_linear (start (a + 1) - start a) (stride * k + start a : ℕ) r
  --> A B C : ℝ
  --> lin : ∀ (x y z : ℝ), (parAt ↑l).run (start (a + 1) - start a) (↑(stride * k + start a)) r x y z = A * x + B * y + C * z
  rw [lin, ← hx.1, ← hy.1, ← hz.1]
  --> ⊢ Parts (mix l k a r square x y z xx yy zz) (mix l k a r 1 xx yy zz x y z) (A * (x + theta * xx) + B * (y + theta * yy) + C * (z + theta * zz))
  rcases H.sizes.2.2.2.2.2.2.1 with e | e
  --> e : nroot = 1
  · simp only [Parts, mix, act, piece, if_pos h, if_pos e, walk_eq d0, lin]
    simp [e, hx.2 e, hy.2 e, hz.2 e, unit]
  --> e : nroot = 2
  have p : ∀ c, piece l k a 0 r c = A * unit c 0 + B * unit c 1 + C * unit c 2 - theta * piece l k a 1 r c := fun c => by
    --> c : ℕ  ⊢ piece l k a 0 r c = A * unit c 0 + B * unit c 1 + C * unit c 2 - theta * piece l k a 1 r c
    simp only [piece, if_pos h, if_neg (by omega : ¬ nroot = 1)]
    --> ⊢ walk2 (start (a + 1) - start a) (stride * k + start a) 0 r (den ^ 2 * (radius - ↑l)) (den ^ 3 * ↑l) (unit c 0) (unit c 1) (unit c 2) 0 0 0 = … - theta * walk2 (start (a + 1) - start a) (stride * k + start a) 1 r (den ^ 2 * (radius - ↑l)) (den ^ 3 * ↑l) (unit c 0) (unit c 1) (unit c 2) 0 0 0
    rw [eq_sub_iff_add_eq, walk2_eq d0, lin]; /-> ⊢ A * (unit c 0 + theta * 0) + B * (unit c 1 + theta * 0) + C * (unit c 2 + theta * 0) = … -/ ring
  refine ⟨?_, by omega⟩
  --> ⊢ mix l k a r square x y z xx yy zz + theta * mix l k a r 1 xx yy zz x y z = … + C * (z + theta * zz)
  simp [mix, act, e, p, unit, sq]; /-> ⊢ (A - theta * piece l k a 1 r 0) * x + (B - theta * piece l k a 1 r 1) * y + (C - theta * piece l k a 1 r 2) * z + theta ^ 2 * (piece l k a 1 r 0 * xx + piece l k a 1 r 1 * yy + piece l k a 1 r 2 * zz) + theta * ((A - theta * piece l k a 1 r 0) * xx + (B - theta * piece l k a 1 r 1) * yy + (C - theta * piece l k a 1 r 2) * zz + (piece l k a 1 r 0 * x + piece l k a 1 r 1 * y + piece l k a 1 r 2 * z)) = … -/ ring

lemma hop_eq (H : LongFacts) {l k : ℕ} (h : k + 2 * l < deg) (r n a : ℕ) {x y z xx yy zz u v w} (hx : Parts x xx u) (hy : Parts y yy v) (hz : Parts z zz w) :
    Parts (hop n l k a 0 r x y z xx yy zz) (hop n l k a 1 r x y z xx yy zz)
      ((parAt l).run (start (a + n) - start a) (stride * k + start a : ℕ) r u v w) := by
  induction n generalizing a x y z xx yy zz u v w with
  | zero =>
    --> ⊢ Parts (hop 0 l k a 0 r x y z xx yy zz) (hop 0 l k a 1 r x y z xx yy zz) ((parAt ↑l).run (start (a + 0) - start a) (↑(stride * k + start a)) r u v w)
    rw [hop, hop.eq_1 0 l k a 1]; simp only [add_zero, Nat.sub_self, Par.run, if_true, one_ne_zero, if_false]
    --> ⊢ Parts (if r = 0 then x else if r = 1 then y else z) (if r = 0 then xx else if r = 1 then yy else zz) (if r = 0 then u else if r = 1 then v else w)
    split_ifs <;> assumption
  | succ n ih =>
    --> ih : ∀ (a : ℕ) {x y z xx yy zz u v w : ℝ}, Parts x xx u → Parts y yy v → Parts z zz w → Parts (hop n l k a 0 r x y z xx yy zz) (hop n l k a 1 r x y z xx yy zz) ((parAt ↑l).run (start (a + n) - start a) (↑(stride * k + start a)) r u v w)
    --> ⊢ Parts (hop (n + 1) l k a 0 r x y z xx yy zz) (hop (n + 1) l k a 1 r x y z xx yy zz) ((parAt ↑l).run (start (a + (n + 1)) - start a) (↑(stride * k + start a)) r u v w)
    have mono : ∀ {a b}, a ≤ b → start a ≤ start b := fun h => Nat.div_le_div_right (Nat.mul_le_mul_left _ h)
    have m1 := mono (by omega : a ≤ a + 1)
    --> m1 : start a ≤ start (a + 1)
    have m2 := mono (by omega : a + 1 ≤ a + 1 + n)
    --> m2 : start (a + 1) ≤ start (a + 1 + n)
    rw [hop, hop.eq_1 (n + 1) l k a 1, if_neg n.succ_ne_zero, if_neg n.succ_ne_zero, Nat.add_sub_cancel, show a + (n + 1) = a + 1 + n by omega,
      show start (a + 1 + n) - start a = (start (a + 1 + n) - start (a + 1)) + (start (a + 1) - start a) by omega, Par.run_add,
      ← Nat.cast_add, show stride * k + start a + (start (a + 1) - start a) = stride * k + start (a + 1) by omega]
    exact ih (a + 1) (mix_eq H h a 0 hx hy hz) (mix_eq H h a 1 hx hy hz) (mix_eq H h a 2 hx hy hz)

lemma sample_eq (H : LongFacts) (r c : ℕ) {l k : ℕ} (h : k + 2 * l < deg) : mat r c k l = ∑ t ∈ range nroot, theta ^ t * sample t r c l k := by
  have one : ∀ x, Parts x 0 x := fun x => ⟨by simp, fun _ => rfl⟩
  obtain ⟨p, q⟩ := hop_eq H h r 8 0 (one (unit c 0)) (one (unit c 1)) (one (unit c 2))
  --> p : hop 8 l k 0 0 r (unit c 0) (unit c 1) (unit c 2) 0 0 0 + theta * hop 8 l k 0 1 r (unit c 0) (unit c 1) (unit c 2) 0 0 0 = (parAt ↑l).run (start (0 + 8) - start 0) (↑(stride * k + start 0)) r (unit c 0) (unit c 1) (unit c 2)
  --> q : nroot = 1 → hop 8 l k 0 1 r (unit c 0) (unit c 1) (unit c 2) 0 0 0 = 0
  rw [show start (0 + 8) = stride by simp [start], show start 0 = 0 by simp [start], Nat.sub_zero, add_zero, Nat.cast_mul] at p
  --> p : … = (parAt ↑l).run stride (↑stride * ↑k) r (unit c 0) (unit c 1) (unit c 2)
  rw [mat, ← p]
  --> ⊢ hop 8 l k 0 0 r (unit c 0) (unit c 1) (unit c 2) 0 0 0 + theta * hop 8 l k 0 1 r (unit c 0) (unit c 1) (unit c 2) 0 0 0 = …
  rcases H.sizes.2.2.2.2.2.2.1 with e | e
  --> e : nroot = 1
  · simp [sample, h, e, q e]
  --> e : nroot = 2
  · simp [sample, h, e, sum_range_succ]

lemma mat_eq (H : LongFacts) (r c k : ℕ) : mat r c k lam = ∑ i ∈ range deg, k.choose i *
    ∑ t ∈ range nroot, ∑ j ∈ range ((deg + 1 - i) / 2), newton t r c i j * (theta ^ t * fall lam j) := by
  have D : Deg (0 + stride + 2) (mat r c) := (run_deg alpha (theta / den) radius den stride r stride 0
    (.const 0 (unit c 0)) (.const _ (unit c 1)) (.const _ (unit c 2))).of_eq fun k x => by rw [add_zero]; /-> k x : ℝ  ⊢ mat r c k x = { a := alpha, O := theta / den, Z := radius, lam := x, d := den }.run stride (↑stride * k) r (unit c 0) (unit c 1) (unit c 2) -/ rfl
  rw [D.newton (n := deg) (by have := H.sizes.2.2.1; /-> this : stride + 3 ≤ deg  ⊢ 0 + stride + 2 < deg -/ omega)]
  --> ⊢ ∑ i ∈ range deg, ↑(k.choose i) * ∑ j ∈ range ((deg + 1 - i) / 2), (dif j fun l => dif i fun k => mat r c ↑k ↑l) / ↑j.factorial * fall lam j = …
  refine sum_congr rfl fun i _ => congrArg _ ?_
  --> i : ℕ;  x✝ : i ∈ range deg
  --> ⊢ ∑ j ∈ range ((deg + 1 - i) / 2), (dif j fun l => dif i fun k => mat r c ↑k ↑l) / ↑j.factorial * fall lam j = ∑ t ∈ range nroot, ∑ j ∈ range ((deg + 1 - i) / 2), newton t r c i j * (theta ^ t * fall lam j)
  rw [sum_comm]; refine sum_congr rfl fun j hj => ?_
  --> j : ℕ;  hj : j ∈ range ((deg + 1 - i) / 2)
  --> ⊢ … = ∑ x ∈ range nroot, newton x r c i j * (theta ^ x * fall lam j)
  have lt : i + 2 * j < deg := by have := mem_range.1 hj; /-> this : j < (deg + 1 - i) / 2 -/ omega
  rw [dif_congr fun l hl => dif_congr fun k hk => sample_eq H r c (by omega)]
  --> ⊢ (dif j fun l => dif i fun k => ∑ t ∈ range nroot, theta ^ t * sample t r c l k) / ↑j.factorial * fall lam j = …
  simp only [dif_sum, dif_mul, sum_div, sum_mul]
  --> ⊢ ∑ i_1 ∈ range nroot, (theta ^ i_1 * dif j fun k => dif i (sample i_1 r c k)) / ↑j.factorial * fall lam j = …
  refine sum_congr rfl fun t _ => ?_
  --> t : ℕ;  x✝ : t ∈ range nroot
  --> ⊢ (theta ^ t * dif j fun k => dif i (sample t r c k)) / ↑j.factorial * fall lam j = newton t r c i j * (theta ^ t * fall lam j)
  have e : newton t r c i j = dif j (fun l => Numerics.diff t r c l i) / j.factorial := by
    rw [newton, if_pos lt, fact, rising, ← Nat.cast_prod]; simp only [zero_add, prod_range_add_one_eq_factorial]; /-> ⊢ (∑ l ∈ range (j + 1), signed j l * diff t r c l i) / ↑j.factorial = … -/ rfl
  rw [e, dif_congr (f := fun l => Numerics.diff t r c l i) (g := fun l => dif i (sample t r c l)) fun l hl => if_pos (by omega)]
  --> ⊢ … = (dif j fun l => dif i (sample t r c l)) / ↑j.factorial * (theta ^ t * fall lam j)
  ring

/-- The digits of the matrix of block `k`. -/
noncomputable def entry (k r c j : ℕ) : ℝ := ∑ i ∈ range deg, k.choose i * coef r c i j
noncomputable def spread (k : ℕ) : ℝ := ∑ i ∈ range deg, (k.choose i : ℝ)

lemma entry_nrm (H : LongFacts) (k) {r c} (hr : r < 3) (hc : c < 3) : nrm len1 (entry k r c) ≤ spread k * BIG := by
  refine (sum_le_sum fun j _ => abs_sum_le_sum_abs _ _).trans ?_
  --> ⊢ ∑ i ∈ range len1, ∑ i_1 ∈ range deg, |↑(k.choose i_1) * coef r c i_1 i| ≤ spread k * BIG
  rw [sum_comm, spread, sum_mul]; refine sum_le_sum fun i hi => ?_
  --> i : ℕ;  hi : i ∈ range deg  ⊢ ∑ x ∈ range len1, |↑(k.choose i) * coef r c i x| ≤ ↑(k.choose i) * BIG
  simp only [abs_mul, Nat.abs_cast, ← mul_sum]
  --> ⊢ ↑(k.choose i) * ∑ i_1 ∈ range len1, |coef r c i i_1| ≤ ↑(k.choose i) * BIG
  exact mul_le_mul_of_nonneg_left (H.coefB i (mem_range.1 hi) r hr c hc).1 (by positivity)

lemma coefC_eq (r c i) : coefC r c i = fun j =>
    (∑ t ∈ range nroot, ∑ l ∈ range ((deg + 1 - i) / 2), newton t r c i l * falling (4 * l) t j) * xi2 := by
  funext j
  --> j : ℕ  ⊢ coefC r c i j = …
  refine congrArg (· * xi2) (sum_congr rfl fun t _ => ?_)
  --> t : ℕ;  x✝ : t ∈ range nroot
  --> ⊢ ∑ l ∈ range ((deg + 3 - i) / 4), (newton t r c i (2 * l) + falling (4 * (2 * l + 1)) t j) * (newton t r c i (2 * l + 1) + falling (4 * (2 * l)) t j) - newtonPairs t r c i - fallingPairs t j ((deg + 3 - i) / 4) = …
  rw [sum_subset (range_mono (by omega : (deg + 1 - i) / 2 ≤ 2 * ((deg + 3 - i) / 4))) fun l _ hl => by
    --> l : ℕ;  x✝ : l ∈ range (2 * ((deg + 3 - i) / 4));  hl : l ∉ range ((deg + 1 - i) / 2)
    --> ⊢ newton t r c i l * falling (4 * l) t j = 0
    rw [newton, if_neg (by rw [mem_range] at hl; omega), zero_mul], sum_tiles, newtonPairs, fallingPairs, ← sum_sub_distrib, ← sum_sub_distrib]
  --> ⊢ ∑ x ∈ range ((deg + 3 - i) / 4), ((newton t r c i (2 * x) + falling (4 * (2 * x + 1)) t j) * (newton t r c i (2 * x + 1) + falling (4 * (2 * x)) t j) - newton t r c i (2 * x) * newton t r c i (2 * x + 1) - fallingPair t j x) = ∑ B ∈ range ((deg + 3 - i) / 4), ∑ b ∈ range 2, newton t r c i (2 * B + b) * falling (4 * (2 * B + b)) t j
  refine sum_congr rfl fun l _ => ?_
  --> l : ℕ;  x✝ : l ∈ range ((deg + 3 - i) / 4)
  --> ⊢ (newton t r c i (2 * l) + falling (4 * (2 * l + 1)) t j) * (newton t r c i (2 * l + 1) + falling (4 * (2 * l)) t j) - newton t r c i (2 * l) * newton t r c i (2 * l + 1) - fallingPair t j l = ∑ b ∈ range 2, newton t r c i (2 * l + b) * falling (4 * (2 * l + b)) t j
  rw [sum_range_succ, sum_range_one, add_zero, fallingPair]; /-> ⊢ … - falling (4 * (2 * l)) t j * falling (4 * (2 * l + 1)) t j = newton t r c i (2 * l) * falling (4 * (2 * l)) t j + newton t r c i (2 * l + 1) * falling (4 * (2 * l + 1)) t j -/ ring

lemma entry_err (H : LongFacts) (k : ℕ) {r c} (hr : r < 3) (hc : c < 3) :
    |X ^ 2 * xi ^ lead * val xi len1 (entry k r c) - mat r c k lam| ≤ spread k * coefError := by
  obtain ⟨-, -, -, s4, s5, s6, -⟩ := H.sizes
  --> s4 : len1 + lead = len0;  s5 : lead ≤ 3;  s6 : 2 ≤ len1
  have S0 : 0 < X ^ 2 * xi ^ lead := mul_pos (pow_pos X_pos _) (pow_pos xi_pos _)
  unfold entry
  --> ⊢ |(X ^ 2 * xi ^ lead * val xi len1 fun j => ∑ i ∈ range deg, ↑(k.choose i) * coef r c i j) - mat r c (↑k) lam| ≤ spread k * coefError
  rw [mat_eq H, val_sum, mul_sum, ← sum_sub_distrib, spread, sum_mul]
  --> ⊢ |∑ x ∈ range deg, ((X ^ 2 * xi ^ lead * val xi len1 fun j => ↑(k.choose x) * coef r c x j) - ↑(k.choose x) * ∑ t ∈ range nroot, ∑ j ∈ range ((deg + 1 - x) / 2), newton t r c x j * (theta ^ t * fall lam j))| ≤ ∑ i ∈ range deg, ↑(k.choose i) * coefError
  refine (abs_sum_le_sum_abs _ _).trans (sum_le_sum fun i hi => ?_)
  --> i : ℕ;  hi : i ∈ range deg
  --> ⊢ |(X ^ 2 * xi ^ lead * val xi len1 fun j => ↑(k.choose i) * coef r c i j) - ↑(k.choose i) * ∑ t ∈ range nroot, ∑ j ∈ range ((deg + 1 - i) / 2), newton t r c i j * (theta ^ t * fall lam j)| ≤ ↑(k.choose i) * coefError
  rw [val_mul, mul_left_comm, ← mul_sub, abs_mul, Nat.abs_cast]
  --> ⊢ ↑(k.choose i) * |X ^ 2 * xi ^ lead * val xi len1 (coef r c i) - …| ≤ ↑(k.choose i) * coefError
  refine mul_le_mul_of_nonneg_left (le_trans ?_ (H.coefB i (mem_range.1 hi) r hr c hc).2) (by positivity)
  --> ⊢ … ≤ ∑ t ∈ range nroot, ∑ l ∈ range ((deg + 1 - i) / 2), |newton t r c i l| * fallingError l + X ^ 2 * xi ^ lead * (4 * X * xi ^ len1)
  refine (abs_sub_le _ (X ^ 2 * xi ^ lead * (X ^ lead * val xi (len1 + lead) (coefC r c i))) _).trans ?_
  --> ⊢ |… - X ^ 2 * xi ^ lead * (X ^ lead * val xi (len1 + lead) (coefC r c i))| + |X ^ 2 * xi ^ lead * (X ^ lead * val xi (len1 + lead) (coefC r c i)) - …| ≤ …
  rw [add_comm]; refine add_le_add ?_ ?_
  --> ⊢ |X ^ 2 * xi ^ lead * (X ^ lead * val xi (len1 + lead) (coefC r c i)) - ∑ t ∈ range nroot, ∑ j ∈ range ((deg + 1 - i) / 2), newton t r c i j * (theta ^ t * fall lam j)| ≤ ∑ t ∈ range nroot, ∑ l ∈ range ((deg + 1 - i) / 2), |newton t r c i l| * fallingError l
  · rw [coefC_eq, val_mul', s4, xi2, show ∀ v, X ^ 2 * xi ^ lead * (X ^ lead * (xi ^ 2 * v)) = (X ^ 2 * xi ^ 2) * (X ^ lead * xi ^ lead) * v
      from fun v => by ring, X_xi, X_xi, one_mul, one_mul, val_sum, ← sum_sub_distrib]
    --> ⊢ |∑ x ∈ range nroot, ((val xi len0 fun j => ∑ l ∈ range ((deg + 1 - i) / 2), newton x r c i l * falling (4 * l) x j) - ∑ j ∈ range ((deg + 1 - i) / 2), newton x r c i j * (theta ^ x * fall lam j))| ≤ …
    refine (abs_sum_le_sum_abs _ _).trans (sum_le_sum fun t ht => ?_)
    --> t : ℕ;  ht : t ∈ range nroot
    --> ⊢ |(val xi len0 fun j => ∑ l ∈ range ((deg + 1 - i) / 2), newton t r c i l * falling (4 * l) t j) - ∑ j ∈ range ((deg + 1 - i) / 2), newton t r c i j * (theta ^ t * fall lam j)| ≤ …
    rw [val_sum, ← sum_sub_distrib]
    --> ⊢ |∑ x ∈ range ((deg + 1 - i) / 2), ((val xi len0 fun j => newton t r c i x * falling (4 * x) t j) - newton t r c i x * (theta ^ t * fall lam x))| ≤ …
    refine (abs_sum_le_sum_abs _ _).trans (sum_le_sum fun l hl => ?_)
    --> l : ℕ;  hl : l ∈ range ((deg + 1 - i) / 2)
    --> ⊢ |(val xi len0 fun j => newton t r c i l * falling (4 * l) t j) - newton t r c i l * (theta ^ t * fall lam l)| ≤ |newton t r c i l| * fallingError l
    rw [val_mul, ← mul_sub, abs_mul]
    --> ⊢ |newton t r c i l| * |val xi len0 (falling (4 * l) t) - theta ^ t * fall lam l| ≤ |newton t r c i l| * fallingError l
    exact mul_le_mul_of_nonneg_left (falling_err H (mem_range.1 ht) l (by have := mem_range.1 hl; unfold half; omega)) (abs_nonneg _)
  --> ⊢ |X ^ 2 * xi ^ lead * val xi len1 (coef r c i) - X ^ 2 * xi ^ lead * (X ^ lead * val xi (len1 + lead) (coefC r c i))| ≤ X ^ 2 * xi ^ lead * (4 * X * xi ^ len1)
  · rw [← mul_sub, abs_mul, abs_of_pos S0]
    --> ⊢ X ^ 2 * xi ^ lead * |val xi len1 (coef r c i) - X ^ lead * val xi (len1 + lead) (coefC r c i)| ≤ …
    exact mul_le_mul_of_nonneg_left (carried_err s5 s6 (coefC r c i) (f := coefF r c i) (g := coefG r c i)
      (fun _ => by rw [coefF, coefT, sub_sub_cancel]; exact frac_le _) fun _ => low_le _ _) S0.le

lemma rising_eq (n l : ℕ) : rising n l = (n + l).factorial / n.factorial := by
  rw [eq_div_iff (by positivity), rising]
  --> ⊢ (∏ j ∈ range l, ↑(n + j + 1)) * ↑n.factorial = ↑(n + l).factorial
  induction l with
  --> ⊢ (∏ j ∈ range 0, ↑(n + j + 1)) * ↑n.factorial = ↑(n + 0).factorial
  | zero => simp
  --> ih : (∏ j ∈ range l, ↑(n + j + 1)) * ↑n.factorial = ↑(n + l).factorial
  --> ⊢ (∏ j ∈ range (l + 1), ↑(n + j + 1)) * ↑n.factorial = ↑(n + (l + 1)).factorial
  | succ l ih => rw [prod_range_succ, ← add_assoc, Nat.factorial_succ, Nat.cast_mul, ← ih]; /-> ⊢ (∏ x ∈ range l, ↑(n + x + 1)) * ↑(n + l + 1) * ↑n.factorial = ↑(n + l + 1) * ((∏ j ∈ range l, ↑(n + j + 1)) * ↑n.factorial) -/ ring

noncomputable def PH (s r c j p A : ℕ) : ℝ :=
  if j < most (s * ntile + A) then ∑ B ∈ range ngroup, coefH r c j p B * pascalH (s * ntile + A) p B else 0
noncomputable def EE (s r c j t : ℕ) : ℝ := if j < need (s * (gA * ntile) + t) then
  (∑ q ∈ range gA, powA (t % gA) (2 * q) * both q (t % gA) (PH s r c j (2 * q) (t / gA)) (PH s r c j (2 * q - 1) (t / gA)))
    / pascalD (s * (gA * ntile) + t) else 0
noncomputable def EH (s t r c B e q : ℕ) : ℝ :=
  ∑ i ∈ range ((gB + 1 - e) / 2), powB (2 * i + e) (2 * q) * EE s r c (gB * B + (gB - 1 - (2 * i + e))) t

lemma pm_eq (s x y) : pm s x y = x + (-1) ^ s * y := by
  rw [pm, neg_one_pow_eq_pow_mod_two]; /-> ⊢ (if s % 2 = 0 then x + y else x - y) = x + (-1) ^ (s % 2) * y -/ rcases Nat.mod_two_eq_zero_or_one s with h | h <;> simp [h, sub_eq_add_neg]

lemma point_even (q : ℕ) : point (2 * q) = q := by simp [point, show (2 * q + 1) / 2 = q by omega]

lemma pm_sum (p n : ℕ) (f : ℕ → ℝ) : pm p (∑ i ∈ range ((n + 1 - 0) / 2), f (2 * i + 0)) (∑ i ∈ range ((n + 1 - 1) / 2), f (2 * i + 1))
    = ∑ u ∈ range n, ((-1) ^ p) ^ u * f u := by
  simp only [pm_eq, Nat.sub_zero, Nat.add_sub_cancel, add_zero, pow_right_comm _ p]
  --> ⊢ ∑ x ∈ range ((n + 1) / 2), f (2 * x) + (-1) ^ p * ∑ x ∈ range (n / 2), f (2 * x + 1) = ∑ x ∈ range n, ((-1) ^ x) ^ p * f x
  induction n with
  --> ⊢ ∑ x ∈ range ((0 + 1) / 2), f (2 * x) + (-1) ^ p * ∑ x ∈ range (0 / 2), f (2 * x + 1) = ∑ x ∈ range 0, ((-1) ^ x) ^ p * f x
  | zero => simp
  | succ n ih =>
    --> ih : ∑ x ∈ range ((n + 1) / 2), f (2 * x) + (-1) ^ p * ∑ x ∈ range (n / 2), f (2 * x + 1) = ∑ x ∈ range n, ((-1) ^ x) ^ p * f x
    --> ⊢ ∑ x ∈ range ((n + 1 + 1) / 2), f (2 * x) + (-1) ^ p * ∑ x ∈ range ((n + 1) / 2), f (2 * x + 1) = ∑ x ∈ range (n + 1), ((-1) ^ x) ^ p * f x
    rw [sum_range_succ _ n, ← ih]
    --> ⊢ … = ∑ x ∈ range ((n + 1) / 2), f (2 * x) + (-1) ^ p * ∑ x ∈ range (n / 2), f (2 * x + 1) + ((-1) ^ n) ^ p * f n
    obtain ⟨k, rfl | rfl⟩ := n.even_or_odd'
    --> k : ℕ
    --> ih : ∑ x ∈ range ((2 * k + 1) / 2), f (2 * x) + (-1) ^ p * ∑ x ∈ range (2 * k / 2), f (2 * x + 1) = ∑ x ∈ range (2 * k), ((-1) ^ x) ^ p * f x
    --> ⊢ ∑ x ∈ range ((2 * k + 1 + 1) / 2), f (2 * x) + (-1) ^ p * ∑ x ∈ range ((2 * k + 1) / 2), f (2 * x + 1) = ∑ x ∈ range ((2 * k + 1) / 2), f (2 * x) + (-1) ^ p * ∑ x ∈ range (2 * k / 2), f (2 * x + 1) + ((-1) ^ (2 * k)) ^ p * f (2 * k)
    · rw [show (2 * k + 1 + 1) / 2 = k + 1 by omega, show (2 * k + 1) / 2 = k by omega, sum_range_succ]; simp; /-> ⊢ ∑ x ∈ range k, f (2 * x) + f (2 * k) + (-1) ^ p * ∑ x ∈ range k, f (2 * x + 1) = ∑ x ∈ range k, f (2 * x) + (-1) ^ p * ∑ x ∈ range k, f (2 * x + 1) + f (2 * k) -/ ring
    --> k : ℕ
    --> ih : ∑ x ∈ range ((2 * k + 1 + 1) / 2), f (2 * x) + (-1) ^ p * ∑ x ∈ range ((2 * k + 1) / 2), f (2 * x + 1) = ∑ x ∈ range (2 * k + 1), ((-1) ^ x) ^ p * f x
    --> ⊢ ∑ x ∈ range ((2 * k + 1 + 1 + 1) / 2), f (2 * x) + (-1) ^ p * ∑ x ∈ range ((2 * k + 1 + 1) / 2), f (2 * x + 1) = ∑ x ∈ range ((2 * k + 1 + 1) / 2), f (2 * x) + (-1) ^ p * ∑ x ∈ range ((2 * k + 1) / 2), f (2 * x + 1) + ((-1) ^ (2 * k + 1)) ^ p * f (2 * k + 1)
    · rw [show (2 * k + 1 + 1 + 1) / 2 = k + 1 by omega, show (2 * k + 1 + 1) / 2 = k + 1 by omega, show (2 * k + 1) / 2 = k by omega]
      --> ⊢ ∑ x ∈ range (k + 1), f (2 * x) + (-1) ^ p * ∑ x ∈ range (k + 1), f (2 * x + 1) = ∑ x ∈ range (k + 1), f (2 * x) + (-1) ^ p * ∑ x ∈ range k, f (2 * x + 1) + …
      simp [sum_range_succ, pow_succ]; /-> ⊢ ∑ x ∈ range k, f (2 * x) + f (2 * k) + (-1) ^ p * (∑ x ∈ range k, f (2 * x + 1) + f (2 * k + 1)) = ∑ x ∈ range k, f (2 * x) + f (2 * k) + … + (-1) ^ p * f (2 * k + 1) -/ ring

lemma both_sum (g α : ℕ) (f : ℕ → ℝ) :
    ∑ q ∈ range g, point (2 * q) ^ α * both q α (f (2 * q)) (f (2 * q - 1)) = ∑ p ∈ range (2 * g - 1), point p ^ α * f p := by
  induction g with
  --> ⊢ ∑ q ∈ range 0, … = ∑ p ∈ range (2 * 0 - 1), point p ^ α * f p
  | zero => simp
  | succ g ih =>
    --> ih : ∑ q ∈ range g, point (2 * q) ^ α * both q α (f (2 * q)) (f (2 * q - 1)) = ∑ p ∈ range (2 * g - 1), point p ^ α * f p
    --> ⊢ ∑ q ∈ range (g + 1), … = ∑ p ∈ range (2 * (g + 1) - 1), point p ^ α * f p
    rcases g with _ | g
    --> ih : ∑ q ∈ range 0, … = ∑ p ∈ range (2 * 0 - 1), point p ^ α * f p
    --> ⊢ ∑ q ∈ range (0 + 1), … = ∑ p ∈ range (2 * (0 + 1) - 1), point p ^ α * f p
    · simp [both]
    --> ih : ∑ q ∈ range (g + 1), … = ∑ p ∈ range (2 * (g + 1) - 1), point p ^ α * f p
    --> ⊢ ∑ q ∈ range (g + 1 + 1), … = ∑ p ∈ range (2 * (g + 1 + 1) - 1), point p ^ α * f p
    have e : point (2 * g + 1) = -point (2 * (g + 1)) := by
      rw [point_even]; /-> ⊢ point (2 * g + 1) = -↑(g + 1) -/ simp [point, show (2 * g + 1 + 1) / 2 = g + 1 by omega, pow_succ]
    rw [sum_range_succ, ih, show 2 * (g + 1 + 1) - 1 = 2 * g + 1 + 1 + 1 by omega, show 2 * (g + 1) - 1 = 2 * g + 1 by omega,
      sum_range_succ _ (2 * g + 1 + 1), sum_range_succ _ (2 * g + 1), both, if_neg (by omega), pm_eq, e, neg_pow (point _),
      show 2 * g + 1 + 1 = 2 * (g + 1) by omega]
    --> ⊢ ∑ p ∈ range (2 * g + 1), point p ^ α * f p + point (2 * (g + 1)) ^ α * (f (2 * (g + 1)) + (-1) ^ α * f (2 * g + 1)) = ∑ x ∈ range (2 * g + 1), point x ^ α * f x + (-1) ^ α * point (2 * (g + 1)) ^ α * f (2 * g + 1) + point (2 * (g + 1)) ^ α * f (2 * (g + 1))
    ring

lemma EH_eq (s t r c B p) : pm p (EH s t r c B 0 ((p + 1) / 2)) (EH s t r c B 1 ((p + 1) / 2))
    = ∑ b ∈ range gB, powB (gB - 1 - b) p * EE s r c (gB * B + b) t := by
  refine (pm_sum p gB fun u => powB u (2 * ((p + 1) / 2)) * EE s r c (gB * B + (gB - 1 - u)) t).trans ?_
  --> ⊢ ∑ u ∈ range gB, ((-1) ^ p) ^ u * (powB u (2 * ((p + 1) / 2)) * EE s r c (gB * B + (gB - 1 - u)) t) = …
  rw [← sum_range_reflect]; refine sum_congr rfl fun b hb => ?_
  --> b : ℕ;  hb : b ∈ range gB
  --> ⊢ ((-1) ^ p) ^ (gB - 1 - b) * (powB (gB - 1 - b) (2 * ((p + 1) / 2)) * EE s r c (gB * B + (gB - 1 - (gB - 1 - b))) t) = …
  rw [show gB - 1 - (gB - 1 - b) = b by have := mem_range.1 hb; omega, powB, powB, point_even, point, mul_pow, mul_assoc]

noncomputable def VH (k : ℕ) (v : ℕ → ℕ → ℝ) (c B e q : ℕ) : ℝ := ∑ i ∈ range ((pB + 1 - e) / 2),
  if inside k B (2 * i + e) = 1 then invB (2 * q) (2 * i + e) * v c («at» B (2 * i + e)) else 0

lemma VH_eq (k v c B p) : pm p (VH k v c B 0 ((p + 1) / 2)) (VH k v c B 1 ((p + 1) / 2))
    = ∑ u ∈ range pB, if inside k B u = 1 then invB p u * v c («at» B u) else 0 := by
  refine (pm_sum p pB fun u => if inside k B u = 1 then invB (2 * ((p + 1) / 2)) u * v c («at» B u) else 0).trans (sum_congr rfl fun u _ => ?_)
  --> u : ℕ;  x✝ : u ∈ range pB
  --> ⊢ (((-1) ^ p) ^ u * if inside k B u = 1 then invB (2 * ((p + 1) / 2)) u * v c («at» B u) else 0) = …
  simp [invB, show (2 * ((p + 1) / 2) + 1) / 2 = (p + 1) / 2 by omega, mul_assoc]

lemma EE_eq (H : LongFacts) {s t k : ℕ} (e : s * (gA * ntile) + t = k) (hk : k < nblock) (r c) {j} (hj : j < need k) :
    EE s r c j t = entry k r c j := by
  have g0 := H.sizes.1
  --> g0 : 0 < gA
  have hα := Nat.mod_lt t g0
  --> hα : t % gA < gA
  have ek : k = gA * (s * ntile + t / gA) + t % gA := by rw [← e]; /-> ⊢ s * (gA * ntile) + t = gA * (s * ntile + t / gA) + t % gA -/ linarith [Nat.div_add_mod t gA]
  have m := (H.plan k hk).2.2.2.1
  --> m : need k ≤ most (k / gA)
  rw [EE, e, if_pos hj]
  --> ⊢ (∑ q ∈ range gA, powA (t % gA) (2 * q) * both q (t % gA) (PH s r c j (2 * q) (t / gA)) (PH s r c j (2 * q - 1) (t / gA))) / pascalD k = entry k r c j
  refine Eq.trans (b := (∑ p ∈ range pA, powA (t % gA) p * PH s r c j p (t / gA)) / pascalD k)
    (congrArg (· / pascalD k) (both_sum gA (t % gA) fun p => PH s r c j p (t / gA))) ?_
  --> ⊢ (∑ p ∈ range pA, powA (t % gA) p * PH s r c j p (t / gA)) / pascalD k = entry k r c j
  unfold PH
  --> ⊢ (∑ p ∈ range pA, powA (t % gA) p * if j < most (s * ntile + t / gA) then ∑ B ∈ range ngroup, coefH r c j p B * pascalH (s * ntile + t / gA) p B else 0) / pascalD k = entry k r c j
  generalize s * ntile + t / gA = A at ek ⊢
  --> A : ℕ;  ek : k = gA * A + t % gA
  --> ⊢ (∑ p ∈ range pA, powA (t % gA) p * if j < most A then ∑ B ∈ range ngroup, coefH r c j p B * pascalH A p B else 0) / pascalD k = entry k r c j
  generalize t % gA = α at ek hα ⊢
  --> α : ℕ;  ek : k = gA * A + α;  hα : α < gA
  --> ⊢ (∑ p ∈ range pA, powA α p * …) / pascalD k = entry k r c j
  rw [show k / gA = A by rw [ek, Nat.mul_add_div g0, Nat.div_eq_of_lt hα]; rfl] at m
  --> m : need k ≤ most A
  simp only [if_pos (hj.trans_le m), mul_sum]
  --> ⊢ (∑ x ∈ range pA, ∑ i ∈ range ngroup, powA α x * (coefH r c j x i * pascalH A x i)) / pascalD k = entry k r c j
  rw [sum_comm, entry, deg, sum_tiles, sum_div]
  --> ⊢ ∑ i ∈ range ngroup, (∑ x ∈ range pA, …) / pascalD k = ∑ B ∈ range ngroup, ∑ b ∈ range gA, ↑(k.choose (gA * B + b)) * coef r c (gA * B + b) j
  refine sum_congr rfl fun B _ => ?_
  --> B : ℕ;  x✝ : B ∈ range ngroup
  --> ⊢ (∑ x ∈ range pA, powA α x * (coefH r c j x B * pascalH A x B)) / pascalD k = …
  unfold coefH pascalH
  --> ⊢ (∑ x ∈ range pA, powA α x * ((∑ b ∈ range gA, powA (gA - 1 - b) x * coefS r c j (gA * B + b)) * ∑ u ∈ range pA, invA x u * pascal A B u)) / pascalD k = …
  rw [toom (g := gA) (P := pA) rfl (fun u w p => pow_add _ u w) H.toomA hα, mul_sum, sum_div]
  --> ⊢ ∑ i ∈ range gA, denA * (coefS r c j (gA * B + i) * pascal A B (α + (gA - 1 - i))) / pascalD k = …
  refine sum_congr rfl fun b hb => ?_
  --> b : ℕ;  hb : b ∈ range gA
  --> ⊢ denA * (coefS r c j (gA * B + b) * pascal A B (α + (gA - 1 - b))) / pascalD k = …
  have hb := mem_range.1 hb
  --> hb : b < gA
  have hp : pA = 2 * gA - 1 := rfl
  rw [coefS, pascal, pascalD, show k % gA = α by rw [ek, Nat.mul_add_mod, Nat.mod_eq_of_lt hα], Nat.mul_add_mod, Nat.mod_eq_of_lt hb]
  --> ⊢ denA * (coef r c (gA * B + b) j * rising (gA * B + b) (gA - 1 - b) * if gA * A + (α + (gA - 1 - b)) < gA * B + (gA - 1) then 0 else rising (gA * A + (α + (gA - 1 - b)) - (gA * B + (gA - 1))) (gA * B + (gA - 1) + (pA - 1 - (α + (gA - 1 - b)))) / fact (gA * B + (gA - 1))) / (denA * rising k (pA - 1 - α)) = …
  split_ifs with h
  --> h : gA * A + (α + (gA - 1 - b)) < gA * B + (gA - 1)
  --> ⊢ denA * (… * 0) / (denA * rising k (pA - 1 - α)) = …
  · rw [Nat.choose_eq_zero_of_lt (by omega)]; /-> ⊢ … = ↑0 * coef r c (gA * B + b) j -/ simp
  --> h : ¬gA * A + (α + (gA - 1 - b)) < gA * B + (gA - 1)
  --> ⊢ denA * (… * (… / fact (gA * B + (gA - 1)))) / (denA * rising k (pA - 1 - α)) = …
  simp only [fact, denA, rising_eq]
  rw [Nat.cast_choose ℝ (by omega : gA * B + b ≤ k),
    show gA * A + (α + (gA - 1 - b)) - (gA * B + (gA - 1)) = k - (gA * B + b) by omega,
    show k - (gA * B + b) + (gA * B + (gA - 1) + (pA - 1 - (α + (gA - 1 - b)))) = k + (pA - 1 - α) by omega,
    show gA * B + b + (gA - 1 - b) = 0 + (gA * B + (gA - 1)) by omega, Nat.factorial_zero, Nat.cast_one]
  --> ⊢ ↑(0 + (pA - 1)).factorial / 1 * (coef r c (gA * B + b) j * (↑(0 + (gA * B + (gA - 1))).factorial / ↑(gA * B + b).factorial) * (↑(k + (pA - 1 - α)).factorial / ↑(k - (gA * B + b)).factorial / (↑(0 + (gA * B + (gA - 1))).factorial / 1))) / (↑(0 + (pA - 1)).factorial / 1 * (↑(k + (pA - 1 - α)).factorial / ↑k.factorial)) = ↑k.factorial / (↑(gA * B + b).factorial * ↑(k - (gA * B + b)).factorial) * coef r c (gA * B + b) j
  field_simp

noncomputable def blockP (k t : ℕ) (E : ℕ → ℕ → ℕ → ℕ → ℕ → ℕ → ℝ) (v : ℕ → ℕ → ℝ) (r p A : ℕ) : ℝ :=
  ∑ i ∈ range (3 * (A + 1)), pm p (E t r (i % 3) (i / 3) 0 ((p + 1) / 2)) (E t r (i % 3) (i / 3) 1 ((p + 1) / 2))
    * pm p (VH (k + t) v (i % 3) (A - i / 3) 0 ((p + 1) / 2)) (VH (k + t) v (i % 3) (A - i / 3) 1 ((p + 1) / 2))

noncomputable def blockC (k t : ℕ) (E : ℕ → ℕ → ℕ → ℕ → ℕ → ℕ → ℝ) (v : ℕ → ℕ → ℝ) (r j : ℕ) : ℝ :=
  (∑ q ∈ range gB, powB (j % gB) (2 * q) * both q (j % gB) (blockP k t E v r (2 * q) (j / gB)) (blockP k t E v r (2 * q - 1) (j / gB))) / denC

noncomputable def blockStep (k t : ℕ) (E : ℕ → ℕ → ℕ → ℕ → ℕ → ℕ → ℝ) (v : ℕ → ℕ → ℝ) (r j : ℕ) : ℝ :=
  carried (shift (k + t)) (blockC k t E v r) (fun j => frac (blockC k t E v r j))
    (fun j => low (frac (blockC k t E v r j)) (frac (blockC k t E v r (j + 1)))) j

lemma blockC_eq (H : LongFacts) {s t k : ℕ} (e : s * (gA * ntile) + t = k) (hk : k < nblock) (v r) {j} (hj : j < need k) :
    blockC (s * (gA * ntile)) t (EH s) v r j = xi ^ 2 * ∑ c ∈ range 3, conv (cut len1 (entry k r c)) (cut (keep k) (v c)) j := by
  have g0 := H.sizes.2.1
  --> g0 : 0 < gB
  have hα := Nat.mod_lt j g0
  --> hα : j % gB < gB
  have ej := Nat.div_add_mod j gB
  --> ej : gB * (j / gB) + j % gB = j
  have m := (H.plan k hk).2.2.2.2.1
  --> m : need k ≤ len1
  have X0 := X_pos
  --> X0 : 0 < X
  have D0 : 0 < denB := by rw [denB, rising_eq]; /-> ⊢ 0 < ↑(0 + (pB - 1)).factorial / ↑(Nat.factorial 0) -/ positivity
  refine Eq.trans (b := (∑ p ∈ range pB, powB (j % gB) p * blockP (s * (gA * ntile)) t (EH s) v r p (j / gB)) / denC)
    (congrArg (· / denC) (both_sum gB (j % gB) fun p => blockP (s * (gA * ntile)) t (EH s) v r p (j / gB))) ?_
  --> ⊢ (∑ p ∈ range pB, powB (j % gB) p * blockP (s * (gA * ntile)) t (EH s) v r p (j / gB)) / denC = …
  simp only [blockP, e, EH_eq, VH_eq]
  --> ⊢ (∑ x ∈ range pB, powB (j % gB) x * ∑ x_1 ∈ range (3 * (j / gB + 1)), (∑ b ∈ range gB, powB (gB - 1 - b) x * EE s r (x_1 % 3) (gB * (x_1 / 3) + b) t) * ∑ u ∈ range pB, if inside k (j / gB - x_1 / 3) u = 1 then invB x u * v (x_1 % 3) («at» (j / gB - x_1 / 3) u) else 0) / denC = …
  generalize j / gB = A at ej ⊢
  --> A : ℕ;  ej : gB * A + j % gB = j
  --> ⊢ (∑ x ∈ range pB, powB (j % gB) x * ∑ x_1 ∈ range (3 * (A + 1)), … * ∑ u ∈ range pB, if inside k (A - x_1 / 3) u = 1 then invB x u * v (x_1 % 3) («at» (A - x_1 / 3) u) else 0) / denC = …
  generalize j % gB = α at ej hα ⊢
  --> α : ℕ;  ej : gB * A + α = j;  hα : α < gB  ⊢ (∑ x ∈ range pB, powB α x * …) / denC = …
  have tile : ∀ c, ∀ B ≤ A, ∑ p ∈ range pB, powB α p * ((∑ b ∈ range gB, powB (gB - 1 - b) p * EE s r c (gB * B + b) t) *
      ∑ u ∈ range pB, if inside k (A - B) u = 1 then invB p u * v c («at» (A - B) u) else 0) = denB * ∑ b ∈ range gB,
        if gB * B + b < j + 1 then cut len1 (entry k r c) (gB * B + b) * cut (keep k) (v c) (j - (gB * B + b)) else 0 := by
    intro c B hB
    --> c B : ℕ;  hB : B ≤ A
    simp only [← mul_ite_zero _ (invB _ _)]
    --> ⊢ ∑ x ∈ range pB, powB α x * ((∑ b ∈ range gB, powB (gB - 1 - b) x * EE s r c (gB * B + b) t) * ∑ x_1 ∈ range pB, invB x x_1 * if inside k (A - B) x_1 = 1 then v c («at» (A - B) x_1) else 0) = …
    rw [toom (g := gB) (P := pB) rfl (fun u w p => pow_add _ u w) H.toomB hα]
    --> ⊢ (denB * ∑ b ∈ range gB, EE s r c (gB * B + b) t * if inside k (A - B) (α + (gB - 1 - b)) = 1 then v c («at» (A - B) (α + (gB - 1 - b))) else 0) = …
    refine congrArg _ (sum_congr rfl fun b hb => ?_)
    --> b : ℕ;  hb : b ∈ range gB  ⊢ (EE s r c (gB * B + b) t * …) = …
    have hb := mem_range.1 hb
    --> hb : b < gB
    have d : gB * (A - B) + gB * B = gB * A := by rw [← mul_add, Nat.sub_add_cancel hB]
    by_cases h : gB * B + b < j + 1
    --> h : gB * B + b < j + 1
    · rw [if_pos h, EE_eq H e hk r c (by omega), cut, if_pos (by omega : gB * B + b < len1), inside,
        show «at» (A - B) (α + (gB - 1 - b)) = j - (gB * B + b) by unfold «at»; /-> ⊢ gB * (A - B) + (α + (gB - 1 - b)) - (gB - 1) = j - (gB * B + b) -/ omega]
      --> ⊢ (entry k r c (gB * B + b) * if (if gB - 1 ≤ gB * (A - B) + (α + (gB - 1 - b)) ∧ j - (gB * B + b) < keep k then 1 else 0) = 1 then v c (j - (gB * B + b)) else 0) = entry k r c (gB * B + b) * …
      simp only [show gB - 1 ≤ gB * (A - B) + (α + (gB - 1 - b)) by omega, true_and, cut]
      --> ⊢ (entry k r c (gB * B + b) * if (if j - (gB * B + b) < keep k then 1 else 0) = 1 then v c (j - (gB * B + b)) else 0) = entry k r c (gB * B + b) * if j - (gB * B + b) < keep k then v c (j - (gB * B + b)) else 0
      by_cases h' : j - (gB * B + b) < keep k <;> simp [h']
    --> h : ¬gB * B + b < j + 1
    · rw [if_neg h, inside, if_neg (c := _ ∧ _) (by omega)]; /-> ⊢ (EE s r c (gB * B + b) t * if 0 = 1 then v c («at» (A - B) (α + (gB - 1 - b))) else 0) = 0 -/ simp
  simp only [mul_sum (range (3 * (A + 1)))]
  --> ⊢ (∑ x ∈ range pB, ∑ i ∈ range (3 * (A + 1)), powB α x * ((∑ b ∈ range gB, powB (gB - 1 - b) x * EE s r (i % 3) (gB * (i / 3) + b) t) * ∑ u ∈ range pB, if inside k (A - i / 3) u = 1 then invB x u * v (i % 3) («at» (A - i / 3) u) else 0)) / denC = …
  rw [sum_comm, sum_tiles, sum_comm, sum_div, mul_sum]
  --> ⊢ ∑ i ∈ range 3, (∑ x ∈ range (A + 1), ∑ x_1 ∈ range pB, powB α x_1 * ((∑ b ∈ range gB, powB (gB - 1 - b) x_1 * EE s r ((3 * x + i) % 3) (gB * ((3 * x + i) / 3) + b) t) * ∑ u ∈ range pB, if inside k (A - (3 * x + i) / 3) u = 1 then invB x_1 u * v ((3 * x + i) % 3) («at» (A - (3 * x + i) / 3) u) else 0)) / denC = ∑ i ∈ range 3, xi ^ 2 * conv (cut len1 (entry k r i)) (cut (keep k) (v i)) j
  refine sum_congr rfl fun c hc => ?_
  --> c : ℕ;  hc : c ∈ range 3
  --> ⊢ (∑ x ∈ range (A + 1), ∑ x_1 ∈ range pB, powB α x_1 * ((∑ b ∈ range gB, powB (gB - 1 - b) x_1 * EE s r ((3 * x + c) % 3) (gB * ((3 * x + c) / 3) + b) t) * ∑ u ∈ range pB, if inside k (A - (3 * x + c) / 3) u = 1 then invB x_1 u * v ((3 * x + c) % 3) («at» (A - (3 * x + c) / 3) u) else 0)) / denC = xi ^ 2 * conv (cut len1 (entry k r c)) (cut (keep k) (v c)) j
  have hc := mem_range.1 hc
  --> hc : c < 3
  simp only [show ∀ B, (3 * B + c) % 3 = c by omega, show ∀ B, (3 * B + c) / 3 = B by omega]
  --> ⊢ (∑ x ∈ range (A + 1), ∑ x_1 ∈ range pB, powB α x_1 * ((∑ x_2 ∈ range gB, powB (gB - 1 - x_2) x_1 * EE s r c (gB * x + x_2) t) * ∑ x_2 ∈ range pB, if inside k (A - x) x_2 = 1 then invB x_1 x_2 * v c («at» (A - x) x_2) else 0)) / denC = …
  rw [sum_congr rfl fun B hB => tile c B (mem_range_succ_iff.1 hB), ← mul_sum,
    ← sum_tiles gB (A + 1) fun l => if l < j + 1 then cut len1 (entry k r c) l * cut (keep k) (v c) (j - l) else 0,
    sum_cut, sum_congr rfl fun l hl => if_pos (by have := mem_range.1 hl; rw [mul_add]; omega), conv, denC, xi]
  --> ⊢ (denB * ∑ j_1 ∈ range (j + 1), cut len1 (entry k r c) j_1 * cut (keep k) (v c) (j - j_1)) / (denB * X ^ 2) = (1 / X) ^ 2 * ∑ l ∈ range (j + 1), cut len1 (entry k r c) l * cut (keep k) (v c) (j - l)
  field_simp

noncomputable def state (k : ℕ) (v : ℕ → ℕ → ℝ) (r : ℕ) : ℝ := X ^ expo k * val xi (keep k) (v r)

lemma block_err (H : LongFacts) {s t k : ℕ} (e : s * (gA * ntile) + t = k) (hk : k < nblock) {v : ℕ → ℕ → ℝ}
    (hv : ∀ c < 3, nrm (keep k) (v c) ≤ BIG) {r} (hr : r < 3) :
    |state (k + 1) (blockStep (s * (gA * ntile)) t (EH s) v) r
      - (parAt lam).run stride (stride * k : ℕ) r (state k v 0) (state k v 1) (state k v 2)| ≤ blockError k := by
  obtain ⟨p1, p2, p3, -, -, p6⟩ := H.plan k hk
  --> p1 : need k = keep (k + 1) + shift k;  p2 : shift k ≤ 3;  p3 : 2 ≤ keep (k + 1)
  --> p6 : expo (k + 1) + shift k + lead = expo k + 4
  have X0 := X_pos
  --> X0 : 0 < X
  have x0 := xi_pos
  --> x0 : 0 < xi
  have B0 := BIG_pos
  --> B0 : 0 < BIG
  have W0 : 0 ≤ spread k := by unfold spread; /-> ⊢ 0 ≤ ∑ i ∈ range deg, ↑(k.choose i) -/ positivity
  have lin : (parAt lam).run stride (stride * k : ℕ) r (state k v 0) (state k v 1) (state k v 2) = ∑ c ∈ range 3, mat r c k lam * state k v c := by
    obtain ⟨A, B, C, h⟩ := (parAt lam).run_linear stride (stride * k) r
    --> A B C : ℝ;  h : ∀ (x y z : ℝ), (parAt lam).run stride (↑stride * ↑k) r x y z = A * x + B * y + C * z
    simp [mat, h, sum_range_succ, unit]
  refine (abs_sub_le _ (X ^ expo (k + 1) * (X ^ shift k * val xi (keep (k + 1) + shift k) (blockC (s * (gA * ntile)) t (EH s) v r))) _).trans
    (add_le_add ?_ ?_)
  --> ⊢ |… - X ^ expo (k + 1) * (X ^ shift k * val xi (keep (k + 1) + shift k) (blockC (s * (gA * ntile)) t (EH s) v r))| ≤ X ^ expo (k + 1) * (4 * X * xi ^ keep (k + 1))
  · rw [state, ← mul_sub, abs_mul, abs_of_pos (pow_pos X0 _)]
    --> ⊢ X ^ expo (k + 1) * |val xi (keep (k + 1)) (blockStep (s * (gA * ntile)) t (EH s) v r) - X ^ shift k * …| ≤ …
    refine mul_le_mul_of_nonneg_left ?_ (by positivity)
    --> ⊢ … ≤ 4 * X * xi ^ keep (k + 1)
    subst e
    --> hk : s * (gA * ntile) + t < nblock;  hv : ∀ c < 3, nrm (keep (s * (gA * ntile) + t)) (v c) ≤ BIG
    --> p1 : need (s * (gA * ntile) + t) = keep (s * (gA * ntile) + t + 1) + shift (s * (gA * ntile) + t)
    --> p2 : shift (s * (gA * ntile) + t) ≤ 3;  p3 : 2 ≤ keep (s * (gA * ntile) + t + 1)
    --> p6 : expo (s * (gA * ntile) + t + 1) + shift (s * (gA * ntile) + t) + lead = expo (s * (gA * ntile) + t) + 4
    --> W0 : 0 ≤ spread (s * (gA * ntile) + t)
    --> lin : (parAt lam).run stride (↑(stride * (s * (gA * ntile) + t))) r (state (s * (gA * ntile) + t) v 0) (state (s * (gA * ntile) + t) v 1) (state (s * (gA * ntile) + t) v 2) = ∑ c ∈ range 3, mat r c (↑(s * (gA * ntile) + t)) lam * state (s * (gA * ntile) + t) v c
    --> ⊢ |val xi (keep (s * (gA * ntile) + t + 1)) … - X ^ shift (s * (gA * ntile) + t) * val xi (keep (s * (gA * ntile) + t + 1) + shift (s * (gA * ntile) + t)) …| ≤ 4 * X * xi ^ keep (s * (gA * ntile) + t + 1)
    exact carried_err p2 p3 _ (fun _ => frac_le _) fun _ => low_le _ _
  --> ⊢ |X ^ expo (k + 1) * (X ^ shift k * val xi (keep (k + 1) + shift k) (blockC (s * (gA * ntile)) t (EH s) v r)) - …| ≤ 3 * ((X ^ expo k * ∑ i ∈ range deg, ↑(k.choose i)) * BIG * (X ^ 2 * xi ^ lead * BIG * xi ^ need k + coefError))
  have sc : ∀ y, X ^ expo (k + 1) * (X ^ shift k * (xi ^ 2 * y)) = X ^ expo k * (X ^ 2 * xi ^ lead) * y := fun y => by
    --> y : ℝ  ⊢ X ^ expo (k + 1) * (X ^ shift k * (xi ^ 2 * y)) = X ^ expo k * (X ^ 2 * xi ^ lead) * y
    have := congrArg (X ^ ·) p6
    --> this : X ^ (expo (k + 1) + shift k + lead) = X ^ (expo k + 4)
    simp only [pow_add] at this
    --> this : X ^ expo (k + 1) * X ^ shift k * X ^ lead = X ^ expo k * X ^ 4
    simp only [xi, one_div, inv_pow]; field_simp; /-> ⊢ X ^ expo (k + 1) * X ^ shift k * y * X ^ lead = X ^ 4 * y * X ^ expo k -/ linear_combination y * this
  rw [lin, ← p1, val_congr fun j hj => blockC_eq H e hk v r hj, val_mul, sc, val_sum, mul_sum, ← sum_sub_distrib]
  --> ⊢ |∑ x ∈ range 3, (X ^ expo k * (X ^ 2 * xi ^ lead) * val xi (need k) (conv (cut len1 (entry k r x)) (cut (keep k) (v x))) - mat r x (↑k) lam * state k v x)| ≤ …
  refine (abs_sum_le_sum_abs _ _).trans ((sum_le_card_nsmul _ _
    (X ^ expo k * spread k * BIG * (X ^ 2 * xi ^ lead * BIG * xi ^ need k + coefError)) fun c hc => ?_).trans (by simp [spread]))
  --> c : ℕ;  hc : c ∈ range 3
  --> ⊢ |X ^ expo k * (X ^ 2 * xi ^ lead) * val xi (need k) (conv (cut len1 (entry k r c)) (cut (keep k) (v c))) - mat r c (↑k) lam * state k v c| ≤ X ^ expo k * spread k * BIG * …
  have hc := mem_range.1 hc
  --> hc : c < 3
  have a := (conv_err x0.le xi_le (need k) len1 (keep k) (entry k r c) (v c)).trans (mul_le_mul_of_nonneg_right
    (mul_le_mul (entry_nrm H k hr hc) (hv c hc) (nrm_nonneg _ _) (by positivity)) (by positivity))
  --> a : |val xi (need k) (conv (cut len1 (entry k r c)) (cut (keep k) (v c))) - val xi len1 (entry k r c) * val xi (keep k) (v c)| ≤ spread k * BIG * BIG * xi ^ need k
  have n : |val xi (keep k) (v c)| ≤ BIG := (abs_sum_le_sum_abs _ _).trans (le_trans (sum_le_sum fun j _ => by
    --> j : ℕ;  x✝ : j ∈ range (keep k)  ⊢ |v c j * xi ^ j| ≤ |v c j|
    rw [abs_mul, abs_of_pos (pow_pos x0 j)]; exact mul_le_of_le_one_right (abs_nonneg _) (pow_le_one₀ x0.le xi_le)) (hv c hc))
  have b := mul_le_mul n (entry_err H k hr hc) (abs_nonneg _) B0.le
  --> b : |val xi (keep k) (v c)| * |X ^ 2 * xi ^ lead * val xi len1 (entry k r c) - mat r c (↑k) lam| ≤ BIG * (spread k * coefError)
  have S0 : 0 < X ^ 2 * xi ^ lead := by positivity
  rw [state, mul_assoc, mul_left_comm (mat _ _ _ _), ← mul_sub, abs_mul, abs_of_pos (pow_pos X0 _), mul_assoc (X ^ expo k), mul_assoc (X ^ expo k)]
  --> ⊢ X ^ expo k * |X ^ 2 * xi ^ lead * … - mat r c (↑k) lam * val xi (keep k) (v c)| ≤ X ^ expo k * (spread k * BIG * …)
  refine mul_le_mul_of_nonneg_left ?_ (by positivity)
  --> ⊢ … ≤ spread k * BIG * …
  rw [← abs_mul] at b
  --> b : |val xi (keep k) (v c) * (… - mat r c (↑k) lam)| ≤ BIG * (spread k * coefError)
  rw [abs_le] at a b ⊢
  --> a : -(spread k * BIG * BIG * xi ^ need k) ≤ … ∧ val xi (need k) (conv (cut len1 (entry k r c)) (cut (keep k) (v c))) - val xi len1 (entry k r c) * val xi (keep k) (v c) ≤ spread k * BIG * BIG * xi ^ need k
  --> b : -(BIG * (spread k * coefError)) ≤ … ∧ val xi (keep k) (v c) * (X ^ 2 * xi ^ lead * val xi len1 (entry k r c) - mat r c (↑k) lam) ≤ BIG * (spread k * coefError)
  --> ⊢ -(spread k * BIG * …) ≤ X ^ 2 * xi ^ lead * val xi (need k) (conv (cut len1 (entry k r c)) (cut (keep k) (v c))) - mat r c (↑k) lam * val xi (keep k) (v c) ∧ X ^ 2 * xi ^ lead * val xi (need k) (conv (cut len1 (entry k r c)) (cut (keep k) (v c))) - mat r c (↑k) lam * val xi (keep k) (v c) ≤ spread k * BIG * (X ^ 2 * xi ^ lead * BIG * xi ^ need k + coefError)
  constructor <;> linarith [b.1, b.2, mul_le_mul_of_nonneg_left a.1 S0.le, mul_le_mul_of_nonneg_left a.2 S0.le]

lemma watch_nonneg (t n x y z) : 0 ≤ watch t n x y z := by
  induction t generalizing n x y z with
  --> ⊢ 0 ≤ watch 0 n x y z
  | zero => rw [watch]; /-> ⊢ 0 ≤ if 0 = 0 then 0 else |y - qq 0 n| + watch (0 - 1) (n + 1) (y / (↑(n + 1) * den)) (z / (↑(n + 1) * den)) ((den * (↑n + alpha) * z + den * den * radius * y + theta * (den * 2 * ↑n * y - z - den * den * ↑n * (↑n - 1) * x) + lam * (den * den * (den * ↑n * x - y))) / (↑(n + 1) * den)) -/ simp
  --> ih : ∀ (n : ℕ) (x y z : ℝ), 0 ≤ watch t n x y z  ⊢ 0 ≤ watch (t + 1) n x y z
  | succ t ih => rw [watch, if_neg t.succ_ne_zero]; /-> ⊢ 0 ≤ |y - qq 0 n| + watch (t + 1 - 1) (n + 1) (y / (↑(n + 1) * den)) (z / (↑(n + 1) * den)) ((den * (↑n + alpha) * z + den * den * radius * y + theta * (den * 2 * ↑n * y - z - den * den * ↑n * (↑n - 1) * x) + lam * (den * den * (den * ↑n * x - y))) / (↑(n + 1) * den)) -/ exact add_nonneg (abs_nonneg _) (ih _ _ _ _)

lemma chain_run (d0 : 0 < den) (t : ℕ) {n x y z E T} (h : Chain (parAt lam) (qq 0) n x y z E T) :
    Chain (parAt lam) (qq 0) (n + t) ((parAt lam).run t n 0 x y z) ((parAt lam).run t n 1 x y z) ((parAt lam).run t n 2 x y z) E
      (T + watch t n (x / (parAt lam).F n) (y / (parAt lam).F n) (z / (parAt lam).F n)) := by
  induction t generalizing n x y z T with
  --> ⊢ Chain (parAt lam) (qq 0) (n + 0) ((parAt lam).run 0 (↑n) 0 x y z) ((parAt lam).run 0 (↑n) 1 x y z) ((parAt lam).run 0 (↑n) 2 x y z) E (T + watch 0 n (x / (parAt lam).F n) (y / (parAt lam).F n) (z / (parAt lam).F n))
  | zero => rw [watch]; simpa [Par.run] using h
  | succ t ih =>
    --> ih : ∀ {n : ℕ} {x y z T : ℝ}, Chain (parAt lam) (qq 0) n x y z E T → Chain (parAt lam) (qq 0) (n + t) ((parAt lam).run t (↑n) 0 x y z) ((parAt lam).run t (↑n) 1 x y z) ((parAt lam).run t (↑n) 2 x y z) E (T + watch t n (x / (parAt lam).F n) (y / (parAt lam).F n) (z / (parAt lam).F n))
    --> ⊢ Chain (parAt lam) (qq 0) (n + (t + 1)) ((parAt lam).run (t + 1) (↑n) 0 x y z) ((parAt lam).run (t + 1) (↑n) 1 x y z) ((parAt lam).run (t + 1) (↑n) 2 x y z) E (T + watch (t + 1) n (x / (parAt lam).F n) (y / (parAt lam).F n) (z / (parAt lam).F n))
    have := ih h.step
    --> this : Chain (parAt lam) (qq 0) (n + 1 + t) ((parAt lam).run t (↑(n + 1)) 0 y z ((parAt lam).next (↑n) x y z)) ((parAt lam).run t (↑(n + 1)) 1 y z ((parAt lam).next (↑n) x y z)) ((parAt lam).run t (↑(n + 1)) 2 y z ((parAt lam).next (↑n) x y z)) E (T + |y / (parAt lam).F n - qq 0 n| + watch t (n + 1) (y / (parAt lam).F (n + 1)) (z / (parAt lam).F (n + 1)) ((parAt lam).next (↑n) x y z / (parAt lam).F (n + 1)))
    have F1 : (parAt lam).F (n + 1) = (parAt lam).F n * ((n + 1 : ℕ) * den) := by
      simp only [Par.F, Nat.factorial_succ, parAt]; push_cast; /-> ⊢ (↑n + 1) * ↑n.factorial * den ^ (n + 1) = ↑n.factorial * den ^ n * ((↑n + 1) * den) -/ ring
    have F0 : 0 < (parAt lam).F n := by simp only [Par.F, parAt]; /-> ⊢ 0 < ↑n.factorial * den ^ n -/ positivity
    rw [show n + 1 + t = n + (t + 1) by omega, Nat.cast_succ, add_assoc T, F1] at this
    simp only [← div_div _ ((parAt lam).F n)] at this
    rw [watch, if_neg t.succ_ne_zero, Nat.add_sub_cancel]
    simp only [Par.run]
    refine this.jump (by simp) (le_of_eq ?_)
    congr 4
    --> ⊢ (parAt lam).next (↑n) x y z / (parAt lam).F n = den * (↑n + alpha) * (z / (parAt lam).F n) + den * den * radius * (y / (parAt lam).F n) + theta * (den * 2 * ↑n * (y / (parAt lam).F n) - z / (parAt lam).F n - den * den * ↑n * (↑n - 1) * (x / (parAt lam).F n)) + lam * (den * den * (den * ↑n * (x / (parAt lam).F n) - y / (parAt lam).F n))
    generalize (parAt lam).F n = F at F0
    --> F : ℝ;  F0 : 0 < F
    --> ⊢ (parAt lam).next (↑n) x y z / F = den * (↑n + alpha) * (z / F) + den * den * radius * (y / F) + theta * (den * 2 * ↑n * (y / F) - z / F - den * den * ↑n * (↑n - 1) * (x / F)) + lam * (den * den * (den * ↑n * (x / F) - y / F))
    simp only [Par.next, parAt]; field_simp; /-> ⊢ (den * (↑n + alpha) - theta) * z + den * (↑n * theta * 2 + den * radius - den * lam) * y - den ^ 2 * ↑n * (theta * (↑n - 1) - den * lam) * x = den * ((↑n + alpha) * z + den * radius * y) + theta * (den * ↑n * 2 * y - z - den ^ 2 * ↑n * (↑n - 1) * x) + den ^ 2 * lam * (den * ↑n * x - y) -/ ring

noncomputable def cost (k : ℕ) (v : ℕ → ℕ → ℝ) : ℝ :=
  penalty k (∑ j ∈ range (keep k), Numerics.gauge 0 j (v (0 % 3) j)) (∑ j ∈ range (keep k), Numerics.gauge 1 j (v (1 % 3) j))
    (∑ j ∈ range (keep k), Numerics.gauge 2 j (v (2 % 3) j)) (∑ j ∈ range (keep k), Numerics.gauge 3 j (v (3 % 3) j))
    (∑ j ∈ range (keep k), Numerics.gauge 4 j (v (4 % 3) j)) (∑ j ∈ range (keep k), Numerics.gauge 5 j (v (5 % 3) j))

lemma cost_nonneg (k v) : 0 ≤ cost k v := by
  simp only [cost, penalty]; split_ifs; exacts [watch_nonneg _ _ _ _ _, zero_le_one]

/-- The certificate has reached block `k` with the state `x`. -/
def Reached (k : ℕ) (x : ℕ → ℝ) (T : ℝ) : Prop :=
  Chain (parAt lam) (qq 0) (stride * k) (x 0) (x 1) (x 2) (∑ k ∈ range k, 3 * blockError k / Numerics.norm (k + 1)) T

lemma Reached.block (H : LongFacts) {s t k : ℕ} (e : s * (gA * ntile) + t = k) (hk : k < nblock) {v T}
    (h : Reached k (state k v) T) (hc : cost k v < 1) :
    Reached (k + 1) (state (k + 1) (blockStep (s * (gA * ntile)) t (EH s) v)) (T + cost k v) := by
  have d0 : 0 < den := by linarith [H.den1]
  have ce : cost k v = penalty k (val xi (keep k) (v 0)) (val xi (keep k) (v 1)) (val xi (keep k) (v 2))
    (nrm (keep k) (v 0)) (nrm (keep k) (v 1)) (nrm (keep k) (v 2)) := by simp [cost, Numerics.gauge, val, nrm]
  simp only [ce, penalty] at hc ⊢
  --> hc : (if nrm (keep k) (v 0) ≤ BIG ∧ nrm (keep k) (v 1) ≤ BIG ∧ nrm (keep k) (v 2) ≤ BIG then watch stride (stride * k) (X ^ expo k / Numerics.norm k * val xi (keep k) (v 0)) (X ^ expo k / Numerics.norm k * val xi (keep k) (v 1)) (X ^ expo k / Numerics.norm k * val xi (keep k) (v 2)) else 1) < 1
  --> ⊢ Reached (k + 1) … (T + if nrm (keep k) (v 0) ≤ BIG ∧ nrm (keep k) (v 1) ≤ BIG ∧ nrm (keep k) (v 2) ≤ BIG then watch stride (stride * k) (X ^ expo k / Numerics.norm k * val xi (keep k) (v 0)) (X ^ expo k / Numerics.norm k * val xi (keep k) (v 1)) (X ^ expo k / Numerics.norm k * val xi (keep k) (v 2)) else 1)
  split_ifs at hc ⊢ with hb
  swap; /-> hb : ¬(nrm (keep k) (v 0) ≤ BIG ∧ nrm (keep k) (v 1) ≤ BIG ∧ nrm (keep k) (v 2) ≤ BIG);  hc : 1 < 1  ⊢ Reached (k + 1) (state (k + 1) (blockStep (s * (gA * ntile)) t (EH s) v)) (T + 1) -/ exact absurd hc (lt_irrefl _)
  --> hb : nrm (keep k) (v 0) ≤ BIG ∧ nrm (keep k) (v 1) ≤ BIG ∧ nrm (keep k) (v 2) ≤ BIG
  --> hc : watch stride (stride * k) (X ^ expo k / Numerics.norm k * val xi (keep k) (v 0)) (X ^ expo k / Numerics.norm k * val xi (keep k) (v 1)) (X ^ expo k / Numerics.norm k * val xi (keep k) (v 2)) < 1
  --> ⊢ Reached (k + 1) … (T + …)
  have b := fun r => block_err H e hk (v := v) (r := r) fun c hc => by interval_cases c <;> tauto
  --> b : ∀ r < 3, |state (k + 1) (blockStep (s * (gA * ntile)) t (EH s) v) r - (parAt lam).run stride (↑(stride * k)) r (state k v 0) (state k v 1) (state k v 2)| ≤ blockError k
  refine (chain_run d0 stride h).jump ?_ (le_of_eq ?_)
  · rw [sum_range_succ]
    refine add_le_add le_rfl (div_le_div_of_nonneg_right ?_ (by simp only [Par.F, parAt]; /-> ⊢ 0 ≤ ↑(stride * k + stride).factorial * den ^ (stride * k + stride) -/ positivity))
    --> ⊢ |state (k + 1) … 0 - (parAt lam).run stride (↑(stride * k)) 0 (state k v 0) (state k v 1) (state k v 2)| + |state (k + 1) (blockStep (s * (gA * ntile)) t (EH s) v) 1 - (parAt lam).run stride (↑(stride * k)) 1 (state k v 0) (state k v 1) (state k v 2)| + |state (k + 1) (blockStep (s * (gA * ntile)) t (EH s) v) 2 - (parAt lam).run stride (↑(stride * k)) 2 (state k v 0) (state k v 1) (state k v 2)| ≤ 3 * blockError k
    linarith [b 0 (by omega), b 1 (by omega), b 2 (by omega)]
  --> ⊢ T + watch stride (stride * k) (state k v 0 / (parAt lam).F (stride * k)) (state k v 1 / (parAt lam).F (stride * k)) (state k v 2 / (parAt lam).F (stride * k)) = T + …
  · simp only [div_mul_eq_mul_div]; /-> ⊢ … = T + watch stride (stride * k) (X ^ expo k * val xi (keep k) (v 0) / Numerics.norm k) (X ^ expo k * val xi (keep k) (v 1) / Numerics.norm k) (X ^ expo k * val xi (keep k) (v 2) / Numerics.norm k) -/ rfl

noncomputable def segmentValue (s : ℕ) (vv : ℕ → ℕ → ℕ → ℝ) : ℝ := ∑ t ∈ range (gA * ntile), cost (s * (gA * ntile) + t) (vv t) +
  if ∑ r ∈ range 3, |∑ j ∈ range (keep (s * (gA * ntile) + gA * ntile)), (vv (gA * ntile) r j - saved (s + 1) r j) * xi ^ j| = 0 then 0 else 1

def Steps (s : ℕ) (E : ℕ → ℕ → ℕ → ℕ → ℕ → ℕ → ℝ) (vv : ℕ → ℕ → ℕ → ℝ) (n : ℕ) (v : ℕ → ℕ → ℝ) : Prop :=
  vv 0 = saved s ∧ vv n = v ∧ ∀ t < n, vv (t + 1) = blockStep (s * (gA * ntile)) t E (vv t)

lemma Steps.next {s E vv n v} (h : Steps s E vv n v) {k : ℕ} (ek : k = s * (gA * ntile)) (m : ℕ) (H : ℕ → ℕ → ℕ → ℕ → ℝ) (P : ℕ → ℕ → ℕ → ℝ) (C F G w : ℕ → ℕ → ℝ)
    (e0 : m = n + 1) (e1 : vv m = w)
    (eH : H = fun c B e q => ∑ i ∈ range ((pB + 1 - e) / 2),
      if inside (k + n) B (2 * i + e) = 1 then invB (2 * q) (2 * i + e) * v c («at» B (2 * i + e)) else 0)
    (eP : P = fun r p A => ∑ i ∈ range (3 * (A + 1)), pm p (E n r (i % 3) (i / 3) 0 ((p + 1) / 2)) (E n r (i % 3) (i / 3) 1 ((p + 1) / 2))
      * pm p (H (i % 3) (A - i / 3) 0 ((p + 1) / 2)) (H (i % 3) (A - i / 3) 1 ((p + 1) / 2)))
    (eC : C = fun r j => (∑ q ∈ range gB, powB (j % gB) (2 * q) * both q (j % gB) (P r (2 * q) (j / gB)) (P r (2 * q - 1) (j / gB))) / denC)
    (eF : F = fun r j => frac (C r j)) (eG : G = fun r j => low (F r j) (F r (j + 1)))
    (ew : w = fun r j => let h := shift (k + n); let i := j + h
      glue j h (C r i) (C r (i - 1)) (C r (i - 2)) (C r (i - 3)) (F r i) (F r (i - 1)) (G r (i - 1)) (G r (i - 2))) : Steps s E vv m w := by
  subst e0
  --> e1 : vv (n + 1) = w  ⊢ Steps s E vv (n + 1) w
  refine ⟨h.1, e1, Nat.forall_lt_succ_right.2 ⟨h.2.2, ?_⟩⟩
  --> ⊢ vv (n + 1) = blockStep (s * (gA * ntile)) n E (vv n)
  rw [e1, h.2.1, ew, eG, eF, eC, eP, eH, ek]; rfl

/-- What the written-out blocks of `segment` compute. -/
def Unrolled (s : ℕ) (y : ℝ) : Prop := ∃ E vv v, E = EH s ∧ Steps s E vv (gA * ntile) v ∧ y = segmentValue s vv

lemma long_chain (H : LongFacts) (un : ∀ s, Unrolled s (Numerics.segment s)) :
    Chain (parAt lam) (qq 0) (stride * nblock) 0 0 0 (Numerics.residual 0) (drift 0) := by
  obtain ⟨-, -, -, -, -, -, -, n0, tol⟩ := H.sizes
  --> n0 : 0 < nseg;  tol : drift 0 / ↑nseg < 1
  have key : ∀ s ≤ nseg, Reached (s * (gA * ntile)) (state (s * (gA * ntile)) (saved s)) (s * (drift 0 / nseg)) := by
    intro s hs
    --> s : ℕ;  hs : s ≤ nseg
    induction s with
    --> hs : 0 ≤ nseg
    --> ⊢ Reached (0 * (gA * ntile)) (state (0 * (gA * ntile)) (saved 0)) (↑0 * (drift 0 / ↑nseg))
    | zero => simpa [Reached] using Chain.start _ _ _
    | succ s ih =>
      --> ih : s ≤ nseg → Reached (s * (gA * ntile)) (state (s * (gA * ntile)) (saved s)) (↑s * (drift 0 / ↑nseg))
      --> hs : s + 1 ≤ nseg
      --> ⊢ Reached ((s + 1) * (gA * ntile)) (state ((s + 1) * (gA * ntile)) (saved (s + 1))) (↑(s + 1) * (drift 0 / ↑nseg))
      obtain ⟨E, vv, v, rfl, ⟨v0, -, vs⟩, e⟩ := un s
      --> vv : ℕ → ℕ → ℕ → ℝ;  v : ℕ → ℕ → ℝ;  e : Numerics.segment s = segmentValue s vv;  v0 : vv 0 = saved s
      --> vs : ∀ t < gA * ntile, vv (t + 1) = blockStep (s * (gA * ntile)) t (EH s) (vv t)
      have le := H.segs s hs
      --> le : Numerics.segment s ≤ drift 0 / ↑nseg
      rw [e, segmentValue] at le
      --> le : (∑ t ∈ range (gA * ntile), cost (s * (gA * ntile) + t) (vv t) + if ∑ r ∈ range 3, |∑ j ∈ range (keep (s * (gA * ntile) + gA * ntile)), (vv (gA * ntile) r j - saved (s + 1) r j) * xi ^ j| = 0 then 0 else 1) ≤ drift 0 / ↑nseg
      have nn : 0 ≤ ∑ t ∈ range (gA * ntile), cost (s * (gA * ntile) + t) (vv t) := sum_nonneg fun _ _ => cost_nonneg _ _
      split_ifs at le with same
      swap; /-> same : ¬∑ r ∈ range 3, |∑ j ∈ range (keep (s * (gA * ntile) + gA * ntile)), (vv (gA * ntile) r j - saved (s + 1) r j) * xi ^ j| = 0;  le : ∑ t ∈ range (gA * ntile), cost (s * (gA * ntile) + t) (vv t) + 1 ≤ drift 0 / ↑nseg -/ linarith
      --> same : ∑ r ∈ range 3, |∑ j ∈ range (keep (s * (gA * ntile) + gA * ntile)), (vv (gA * ntile) r j - saved (s + 1) r j) * xi ^ j| = 0
      --> le : ∑ t ∈ range (gA * ntile), cost (s * (gA * ntile) + t) (vv t) + 0 ≤ drift 0 / ↑nseg
      have inner : ∀ t ≤ gA * ntile, Reached (s * (gA * ntile) + t) (state (s * (gA * ntile) + t) (vv t))
          (s * (drift 0 / nseg) + ∑ t ∈ range t, cost (s * (gA * ntile) + t) (vv t)) := by
        intro t ht
        --> t : ℕ;  ht : t ≤ gA * ntile
        induction t with
        --> ht : 0 ≤ gA * ntile
        --> ⊢ Reached (s * (gA * ntile) + 0) (state (s * (gA * ntile) + 0) (vv 0)) (↑s * (drift 0 / ↑nseg) + ∑ t ∈ range 0, cost (s * (gA * ntile) + t) (vv t))
        | zero => simpa [v0] using ih (by omega)
        | succ t it =>
          --> it : t ≤ gA * ntile → Reached (s * (gA * ntile) + t) (state (s * (gA * ntile) + t) (vv t)) (↑s * (drift 0 / ↑nseg) + ∑ t ∈ range t, cost (s * (gA * ntile) + t) (vv t))
          --> ht : t + 1 ≤ gA * ntile
          --> ⊢ Reached (s * (gA * ntile) + (t + 1)) (state (s * (gA * ntile) + (t + 1)) (vv (t + 1))) (↑s * (drift 0 / ↑nseg) + ∑ t ∈ range (t + 1), cost (s * (gA * ntile) + t) (vv t))
          rw [vs t ht, sum_range_succ, ← add_assoc, ← add_assoc]
          --> ⊢ Reached (s * (gA * ntile) + t + 1) (state (s * (gA * ntile) + t + 1) (blockStep (s * (gA * ntile)) t (EH s) (vv t))) (↑s * (drift 0 / ↑nseg) + ∑ x ∈ range t, cost (s * (gA * ntile) + x) (vv x) + cost (s * (gA * ntile) + t) (vv t))
          refine (it (by omega)).block H rfl (by unfold nblock; nlinarith) ?_
          --> ⊢ cost (s * (gA * ntile) + t) (vv t) < 1
          linarith [single_le_sum (f := fun t => cost (s * (gA * ntile) + t) (vv t)) (fun _ _ => cost_nonneg _ _) (mem_range.2 ht)]
      have eq : ∀ r < 3, state (s * (gA * ntile) + gA * ntile) (vv (gA * ntile)) r = state (s * (gA * ntile) + gA * ntile) (saved (s + 1)) r := by
        intro r hr
        --> r : ℕ;  hr : r < 3
        have := (sum_eq_zero_iff_of_nonneg fun _ _ => abs_nonneg _).1 same r (mem_range.2 hr)
        --> this : |∑ j ∈ range (keep (s * (gA * ntile) + gA * ntile)), (vv (gA * ntile) r j - saved (s + 1) r j) * xi ^ j| = 0
        simp only [sub_mul, sum_sub_distrib, abs_eq_zero, sub_eq_zero] at this
        --> this : ∑ x ∈ …, vv (gA * ntile) r x * xi ^ x = ∑ x ∈ range (keep (s * (gA * ntile) + gA * ntile)), saved (s + 1) r x * xi ^ x
        exact congrArg (_ * ·) this
      rw [Nat.succ_mul]
      --> ⊢ Reached (s * (gA * ntile) + gA * ntile) (state (s * (gA * ntile) + gA * ntile) (saved (s + 1))) (↑(s + 1) * (drift 0 / ↑nseg))
      exact (inner _ le_rfl).jump (by simp [eq]) (by push_cast; /-> ⊢ ↑s * (drift 0 / ↑nseg) + ∑ t ∈ range (gA * ntile), cost (s * (gA * ntile) + t) (vv t) ≤ (↑s + 1) * (drift 0 / ↑nseg) -/ linarith)
  refine (key nseg le_rfl).jump (le_trans (le_of_eq ?_) H.error) (le_of_eq (by field_simp))
  simp only [zero_sub, abs_neg, sum_range_succ _ 2, sum_range_succ _ 1, sum_range_one]; rfl

lemma long_certified (H : LongFacts) (un : ∀ s, Unrolled s (Numerics.segment s)) : ∀ i < nlong, Certified i := by
  intro i hi
  --> i : ℕ;  hi : i < nlong
  obtain rfl : i = 0 := Nat.lt_one_iff.1 hi
  --> ⊢ Certified 0
  have d0 : 0 < den := by linarith [H.den1]
  have e : par 0 = parAt lam := by
    simp only [par, parAt, ll, if_pos hi, aa, alpha, oo, H.link.1, H.link.2.1, Numerics.Om, theta, square_eq]
    --> ⊢ { a := 2 * ↑angle + 1, O := √(freq ^ 2 + magn ^ 2 / 4) * radius ^ 2, Z := radius, lam := lam, d := den } = { a := 2 * ↑angle + 1, O := √((den * radius ^ 2) ^ 2 * (freq ^ 2 + magn ^ 2 / 4)) / den, Z := radius, lam := lam, d := den }
    rw [Real.sqrt_mul (sq_nonneg _), Real.sqrt_sq (by positivity)]
    --> ⊢ … = { a := 2 * ↑angle + 1, O := den * radius ^ 2 * √(freq ^ 2 + magn ^ 2 / 4) / den, Z := radius, lam := lam, d := den }
    congr 1; /-> ⊢ √(freq ^ 2 + magn ^ 2 / 4) * radius ^ 2 = den * radius ^ 2 * √(freq ^ 2 + magn ^ 2 / 4) / den -/ field_simp
  rw [Certified, e, H.link.2.2.2]; /-> ⊢ Chain (parAt lam) (qq 0) (stride * nblock) 0 0 0 (Numerics.residual 0) (drift 0) -/ exact long_chain H un

end Long
end Dot

/-! ## Comparing the certificate's energy with the decimals, in whole numbers -/
namespace Dot
section Decimal
open Finset
open Numerics hiding Om norm

/-- Horner's rule in base `2 ^ b`. -/
noncomputable def horner (b : ℕ) (d : ℕ → ℕ) (n : ℕ) : ℕ := Nat.rec 0 (fun j x => Nat.add (Nat.shiftLeft x b) (d j)) n
noncomputable def scaleOf (n : ℕ) : ℕ := Nat.shiftLeft 1 (64 * nword * n)

lemma scaleOf_eq (n) : (scaleOf n : ℝ) = X ^ n := by
  rw [scaleOf, Nat.shiftLeft_eq', Nat.shiftLeft_eq, one_mul, pow_mul _ _ n]; push_cast; /-> ⊢ (2 ^ (64 * nword)) ^ n = X ^ n -/ rfl

lemma horner_eq (d : ℕ → ℕ) (n) : val xi (n + 1) (fun j => d j) = horner (64 * nword) d (n + 1) / scaleOf n := by
  have X0 := X_pos
  --> X0 : 0 < X
  have step : ∀ n, (horner (64 * nword) d (n + 1) : ℝ) = horner (64 * nword) d n * X + d n := fun n => by
    --> ⊢ ↑(horner (64 * nword) d (n + 1)) = ↑(horner (64 * nword) d n) * X + ↑(d n)
    rw [show horner (64 * nword) d (n + 1) = horner (64 * nword) d n <<< (64 * nword) + d n from rfl, Nat.shiftLeft_eq]; push_cast; /-> ⊢ ↑(horner (64 * nword) d n) * 2 ^ (64 * nword) + ↑(d n) = ↑(horner (64 * nword) d n) * X + ↑(d n) -/ rfl
  rw [scaleOf_eq]
  --> ⊢ (val xi (n + 1) fun j => ↑(d j)) = ↑(horner (64 * nword) d (n + 1)) / X ^ n
  induction n with
  --> ⊢ (val xi (0 + 1) fun j => ↑(d j)) = ↑(horner (64 * nword) d (0 + 1)) / X ^ 0
  | zero => rw [step, show horner (64 * nword) d 0 = 0 from rfl]; /-> ⊢ (val xi (0 + 1) fun j => ↑(d j)) = (↑0 * X + ↑(d 0)) / X ^ 0 -/ simp [val]
  --> ih : (val xi (n + 1) fun j => ↑(d j)) = ↑(horner (64 * nword) d (n + 1)) / X ^ n
  --> ⊢ (val xi (n + 1 + 1) fun j => ↑(d j)) = ↑(horner (64 * nword) d (n + 1 + 1)) / X ^ (n + 1)
  | succ n ih => rw [val, sum_range_succ, ← val, ih, step (n + 1), xi, one_div, inv_pow]; field_simp; /-> ⊢ ↑(horner (64 * nword) d (n + 1)) * X ^ (n + 1) + X ^ n * ↑(d (n + 1)) = X ^ n * (↑(horner (64 * nword) d (n + 1)) * X + ↑(d (n + 1))) -/ ring

def rootCheck (N Y : ℕ) : Bool := Nat.ble (N * N) Y && Nat.ble Y ((N + 1) * (N + 1))

lemma root_ok (d : ℕ → ℕ) (sq : ℕ) (hd : ∀ j, rootDigit j = d j) (hs : square = sq)
    (h : rootCheck (horner (64 * nword) d (len1 + 1)) (sq * (scaleOf len1 * scaleOf len1)) = true) :
    |val xi len0 rootDigit - theta| ≤ X * xi ^ len0 := by
  have X0 := X_pos
  --> X0 : 0 < X
  have S0 : (0 : ℝ) < scaleOf len1 := by rw [scaleOf_eq]; /-> ⊢ 0 < X ^ len1 -/ positivity
  have e : X * xi ^ (len1 + 1) = 1 / scaleOf len1 := by rw [scaleOf_eq, xi, one_div, inv_pow, pow_succ]; /-> ⊢ X * (X ^ len1 * X)⁻¹ = 1 / X ^ len1 -/ field_simp
  rw [funext hd, show len0 = len1 + 1 from rfl, horner_eq, theta, hs, e]
  --> ⊢ |↑(horner (64 * nword) d (len1 + 1)) / ↑(scaleOf len1) - √↑sq| ≤ 1 / ↑(scaleOf len1)
  generalize horner (64 * nword) d (len1 + 1) = N at *
  --> N : ℕ;  h : rootCheck N (sq * (scaleOf len1 * scaleOf len1)) = true
  --> ⊢ |↑N / ↑(scaleOf len1) - √↑sq| ≤ 1 / ↑(scaleOf len1)
  generalize scaleOf len1 = S at *
  --> S : ℕ;  S0 : 0 < ↑S;  e : X * xi ^ (len1 + 1) = 1 / ↑S;  h : rootCheck N (sq * (S * S)) = true
  --> ⊢ |↑N / ↑S - √↑sq| ≤ 1 / ↑S
  simp only [rootCheck, Bool.and_eq_true, Nat.ble_eq, ← pow_two] at h
  --> h : N ^ 2 ≤ sq * S ^ 2 ∧ sq * S ^ 2 ≤ (N + 1) ^ 2
  have a : (N / S : ℝ) ≤ √sq := Real.le_sqrt_of_sq_le (by rw [div_pow, div_le_iff₀ (by positivity)]; /-> ⊢ ↑N ^ 2 ≤ ↑sq * ↑S ^ 2 -/ exact_mod_cast h.1)
  have b : √sq ≤ ((N + 1) / S : ℝ) := Real.sqrt_le_iff.2 ⟨by positivity, by rw [div_pow, le_div_iff₀ (by positivity)]; /-> ⊢ ↑sq * ↑S ^ 2 ≤ (↑N + 1) ^ 2 -/ exact_mod_cast h.2⟩
  rw [add_div] at b
  --> b : √↑sq ≤ ↑N / ↑S + 1 / ↑S
  rw [abs_le]; /-> ⊢ -(1 / ↑S) ≤ ↑N / ↑S - √↑sq ∧ ↑N / ↑S - √↑sq ≤ 1 / ↑S -/ constructor <;> linarith

/-- The energy is `√(p / q) - u / v + lam / R ^ 2`. -/
def ExactParts (p q u v R w : ℕ) : Prop :=
  0 < q ∧ 0 < v ∧ 0 < R ∧ (p / q : ℝ) = (angle + 2) ^ 2 * (freq ^ 2 + magn ^ 2 / 4) ∧
    (u / v : ℝ) = magn / 2 * angle + gfac * magn / 2 * (angle % 2 : ℕ) ∧ radius = R ∧ width = w

/-- With the common denominator `T * S * R * R * v`, where `lam = N / S`, and the bounds are `lo / T` and `hi / T`. -/
def decimalCheck (p q u v R w N S T lo hi : ℕ) : Bool :=
  let D := T * S * (R * R * v)
  let A := (lo * (R * R * v) + T * (u * R * R) + w * v) * S - N * T * v
  let B := (hi * (R * R * v) + T * (u * R * R)) * S - (N * T * v + S * (w * v))
  Nat.ble (A * A * q) (p * (D * D)) && Nat.ble (p * (D * D) + 1) (B * B * q)

lemma decimalCheck_sound {p q u v R w N S T lo hi : ℕ} (q0 : 0 < q) (v0 : 0 < v) (R0 : 0 < R) (S0 : 0 < S) (T0 : 0 < T)
    (h : decimalCheck p q u v R w N S T lo hi = true) :
    (lo / T : ℝ) ≤ √(p / q) - u / v + (N / S - w / T) / R ^ 2 ∧ √(p / q) - u / v + (N / S + w / T) / R ^ 2 < (hi / T : ℝ) := by
  simp only [decimalCheck, Bool.and_eq_true, Nat.ble_eq] at h
  --> h : ((lo * (R * R * v) + T * (u * R * R) + w * v) * S - N * T * v) * ((lo * (R * R * v) + T * (u * R * R) + w * v) * S - N * T * v) * q ≤ p * (T * S * (R * R * v) * (T * S * (R * R * v))) ∧ p * (T * S * (R * R * v) * (T * S * (R * R * v))) + 1 ≤ ((hi * (R * R * v) + T * (u * R * R)) * S - (N * T * v + S * (w * v))) * ((hi * (R * R * v) + T * (u * R * R)) * S - (N * T * v + S * (w * v))) * q
  obtain ⟨h1, h2⟩ := h
  --> h1 : ((lo * (R * R * v) + T * (u * R * R) + w * v) * S - N * T * v) * ((lo * (R * R * v) + T * (u * R * R) + w * v) * S - N * T * v) * q ≤ p * (T * S * (R * R * v) * (T * S * (R * R * v)))
  --> h2 : p * (T * S * (R * R * v) * (T * S * (R * R * v))) + 1 ≤ ((hi * (R * R * v) + T * (u * R * R)) * S - (N * T * v + S * (w * v))) * ((hi * (R * R * v) + T * (u * R * R)) * S - (N * T * v + S * (w * v))) * q
  have D0 : 0 < T * S * (R * R * v) := by positivity
  have a : ∀ {x y D : ℕ}, 0 < D → (x - y) * (x - y) * q ≤ p * (D * D) → (x - y : ℝ) / D ≤ √(p / q) := fun {x y D} D0 h => by
    --> x y D : ℕ;  D0 : 0 < D;  h : (x - y) * (x - y) * q ≤ p * (D * D)  ⊢ (↑x - ↑y) / ↑D ≤ √(↑p / ↑q)
    refine le_trans (b := ((x - y : ℕ) : ℝ) / D) ?_ (Real.le_sqrt_of_sq_le ?_)
    --> ⊢ (↑x - ↑y) / ↑D ≤ ↑(x - y) / ↑D
    · gcongr; rw [sub_le_iff_le_add]; /-> ⊢ ↑x ≤ ↑(x - y) + ↑y -/ exact_mod_cast le_tsub_add
    --> ⊢ (↑(x - y) / ↑D) ^ 2 ≤ ↑p / ↑q
    · rw [div_pow, div_le_div_iff₀ (by positivity) (by positivity), pow_two, pow_two]; /-> ⊢ ↑(x - y) * ↑(x - y) * ↑q ≤ ↑p * (↑D * ↑D) -/ exact_mod_cast h
  have b : ∀ {x y D : ℕ}, 0 < D → p * (D * D) < (x - y) * (x - y) * q → √(p / q) < (x - y : ℝ) / D := fun {x y D} D0 h => by
    --> x y D : ℕ;  D0 : 0 < D;  h : p * (D * D) < (x - y) * (x - y) * q  ⊢ √(↑p / ↑q) < (↑x - ↑y) / ↑D
    have pos : 0 < x - y := Nat.pos_of_ne_zero fun z => by simp [z] at h
    rw [← Nat.cast_sub (by omega), Real.sqrt_lt' (by positivity), div_pow, div_lt_div_iff₀ (by positivity) (by positivity), pow_two, pow_two]
    --> ⊢ ↑p * (↑D * ↑D) < ↑(x - y) * ↑(x - y) * ↑q
    exact_mod_cast h
  constructor
  --> ⊢ ↑lo / ↑T ≤ √(↑p / ↑q) - ↑u / ↑v + (↑N / ↑S - ↑w / ↑T) / ↑R ^ 2
  · suffices (lo / T + u / v - (N / S - w / T) / R ^ 2 : ℝ) ≤ √(p / q) by linarith
    refine le_of_eq_of_le ?_ (a D0 h1); push_cast; field_simp; /-> ⊢ (↑lo * ↑v + ↑T * ↑u) * ↑S * ↑R ^ 2 - ↑v * (↑T * ↑N - ↑S * ↑w) = ↑S * ((↑lo * ↑v + ↑T * ↑u) * ↑R ^ 2 + ↑v * ↑w) - ↑T * ↑v * ↑N -/ ring
  --> ⊢ √(↑p / ↑q) - ↑u / ↑v + (↑N / ↑S + ↑w / ↑T) / ↑R ^ 2 < ↑hi / ↑T
  · suffices √(p / q) < (hi / T + u / v - (N / S + w / T) / R ^ 2 : ℝ) by linarith
    refine (b D0 h2).trans_eq ?_; push_cast; /-> ⊢ ((↑hi * (↑R * ↑R * ↑v) + ↑T * (↑u * ↑R * ↑R)) * ↑S - (↑N * ↑T * ↑v + ↑S * (↑w * ↑v))) / (↑T * ↑S * (↑R * ↑R * ↑v)) = … -/ field_simp

lemma scientific (m e : ℕ) : (OfScientific.ofScientific m true e : ℝ) = m / (10 ^ e : ℕ) := by
  rw [← Rat.cast_ofScientific, show (OfScientific.ofScientific m true e : ℚ) = Rat.ofScientific m true e from rfl,
    Rat.ofScientific_true_def, Rat.mkRat_eq_div]
  --> ⊢ ↑(↑↑m / ↑(10 ^ e)) = ↑m / ↑(10 ^ e)
  push_cast; /-> ⊢ ↑m / 10 ^ e = ↑m / 10 ^ e -/ rfl

theorem decimal_bounds (lo hi e : ℕ) {d : ℕ → ℕ} {p q u v R w : ℕ} (all : Facts → LongFacts) (un : ∀ s, Unrolled s (Numerics.segment s))
    (hd : ∀ j, lamDigit j = d j) (parts : ExactParts p q u v R w)
    (h : (Nat.beq places e && decimalCheck p q u v R w (horner (64 * nword) d (len1 + 1)) (scaleOf len1) (Nat.pow 10 e) lo hi) = true) :
    Facts → Claim (OfScientific.ofScientific lo true e) ∧ ¬Claim (OfScientific.ofScientific hi true e) := by
  intro F
  --> F : Facts
  have H := all F
  --> H : LongFacts
  obtain ⟨q0, v0, R0, e1, e2, e3, e4⟩ := parts
  --> q0 : 0 < q;  v0 : 0 < v;  R0 : 0 < R;  e1 : ↑p / ↑q = (↑angle + 2) ^ 2 * (freq ^ 2 + magn ^ 2 / 4)
  --> e2 : ↑u / ↑v = magn / 2 * ↑angle + gfac * magn / 2 * ↑(angle % 2);  e3 : radius = ↑R;  e4 : width = ↑w
  obtain ⟨l1, l2, l3, -⟩ := H.link
  --> l1 : ang 0 = angle;  l2 : rad 0 = radius;  l3 : delta 0 ≤ width / 10 ^ places
  rw [Bool.and_eq_true, Nat.beq_eq] at h
  --> h : places = e ∧ … = true
  have S0 : (0 : ℝ) < scaleOf len1 := by rw [scaleOf_eq]; exact pow_pos X_pos _
  obtain ⟨a, b⟩ := decimalCheck_sound (T := 10 ^ e) q0 v0 R0 (Nat.cast_pos.1 S0) (by positivity) h.2
  --> a : ↑lo / ↑(10 ^ e) ≤ √(↑p / ↑q) - ↑u / ↑v + (↑(horner (64 * nword) d (len1 + 1)) / ↑(scaleOf len1) - ↑w / ↑(10 ^ e)) / ↑R ^ 2
  --> b : √(↑p / ↑q) - ↑u / ↑v + (↑(horner (64 * nword) d (len1 + 1)) / ↑(scaleOf len1) + ↑w / ↑(10 ^ e)) / ↑R ^ 2 < ↑hi / ↑(10 ^ e)
  have el : ll 0 = horner (64 * nword) d (len1 + 1) / scaleOf len1 := by
    rw [← horner_eq, ll, if_pos (by decide)]
    --> ⊢ lam = val xi (len1 + 1) fun j => ↑(d j)
    exact val_congr (L := len0) (a := lamc) fun j hj => by rw [lamc, if_pos hj, hd]
  have en : ∀ x, energy (ang 0) x = √(p / q) - u / v + x := fun x => by
    --> x : ℝ  ⊢ energy (ang 0) x = √(↑p / ↑q) - ↑u / ↑v + x
    rw [e1, e2, Real.sqrt_mul (sq_nonneg _), Real.sqrt_sq (by positivity), l1, energy, Numerics.Om]; /-> ⊢ 2 * √(freq ^ 2 + magn ^ 2 / 4) + (√(freq ^ 2 + magn ^ 2 / 4) - magn / 2) * ↑angle + x - gfac * magn / 2 * ↑(angle % 2) = (↑angle + 2) * √(freq ^ 2 + magn ^ 2 / 4) - (magn / 2 * ↑angle + gfac * magn / 2 * ↑(angle % 2)) + x -/ ring
  rw [← el, ← e3, ← l2] at a b
  --> a : ↑lo / ↑(10 ^ e) ≤ √(↑p / ↑q) - ↑u / ↑v + (ll 0 - ↑w / ↑(10 ^ e)) / rad 0 ^ 2
  --> b : √(↑p / ↑q) - ↑u / ↑v + (ll 0 + ↑w / ↑(10 ^ e)) / rad 0 ^ 2 < ↑hi / ↑(10 ^ e)
  rw [e4, h.1] at l3
  --> l3 : delta 0 ≤ ↑w / 10 ^ e
  rw [scientific lo, scientific hi]
  --> ⊢ Claim (↑lo / ↑(10 ^ e)) ∧ ¬Claim (↑hi / ↑(10 ^ e))
  push_cast at a b ⊢
  --> a : ↑lo / 10 ^ e ≤ √(↑p / ↑q) - ↑u / ↑v + (ll 0 - ↑w / 10 ^ e) / rad 0 ^ 2
  --> b : √(↑p / ↑q) - ↑u / ↑v + (ll 0 + ↑w / 10 ^ e) / rad 0 ^ 2 < ↑hi / 10 ^ e
  --> ⊢ Claim (↑lo / 10 ^ e) ∧ ¬Claim (↑hi / 10 ^ e)
  refine bounds F (long_certified H un) (a.trans ?_) (lt_of_le_of_lt ?_ b)
  --> ⊢ √(↑p / ↑q) - ↑u / ↑v + (ll 0 - ↑w / 10 ^ e) / rad 0 ^ 2 ≤ best
  · rw [best, en, lowest]; /-> ⊢ √(↑p / ↑q) - ↑u / ↑v + (ll 0 - ↑w / 10 ^ e) / rad 0 ^ 2 ≤ √(↑p / ↑q) - ↑u / ↑v + (ll 0 - delta 0) / rad 0 ^ 2 -/ gcongr
  --> ⊢ energy (ang 0) ((ll 0 + delta 0) / rad 0 ^ 2) ≤ √(↑p / ↑q) - ↑u / ↑v + (ll 0 + ↑w / 10 ^ e) / rad 0 ^ 2
  · rw [en]; /-> ⊢ √(↑p / ↑q) - ↑u / ↑v + (ll 0 + delta 0) / rad 0 ^ 2 ≤ √(↑p / ↑q) - ↑u / ↑v + (ll 0 + ↑w / 10 ^ e) / rad 0 ^ 2 -/ gcongr

end Decimal
end Dot

namespace Dot

set_option maxHeartbeats 0 in
set_option maxRecDepth 20000 in
lemma unrolled (s : ℕ) : Unrolled s (Numerics.segment s) := by
  delta Numerics.segment
  extract_lets -merge -underBinder +onlyGivenNames PH' EE' EH' k v0 H0 P0 C0 F0 G0 v1 H1 P1 C1 F1 G1 v2 H2 P2 C2 F2 G2 v3 H3 P3 C3 F3 G3 v4 H4 P4 C4 F4 G4 v5 H5 P5 C5 F5 G5 v6 H6 P6 C6 F6 G6 v7 H7 P7 C7 F7 G7 v8 H8 P8 C8 F8 G8 v9 H9 P9 C9 F9 G9 v10 H10 P10 C10 F10 G10 v11 H11 P11 C11 F11 G11 v12 H12 P12 C12 F12 G12 v13 H13 P13 C13 F13 G13 v14 H14 P14 C14 F14 G14 v15 H15 P15 C15 F15 G15 v16 H16 P16 C16 F16 G16 v17 H17 P17 C17 F17 G17 v18 H18 P18 C18 F18 G18 v19 H19 P19 C19 F19 G19 v20 H20 P20 C20 F20 G20 v21 H21 P21 C21 F21 G21 v22 H22 P22 C22 F22 G22 v23 H23 P23 C23 F23 G23 v24 H24 P24 C24 F24 … (2416 more characters)
  have ek : k = s * (Numerics.gA * Numerics.ntile) := rfl
  have h0 : Steps s EH' vv 0 v0 := ⟨rfl, rfl, fun t ht => absurd ht t.not_lt_zero⟩
  have h1 := h0.next ek 1 H0 P0 C0 F0 G0 v1 rfl rfl rfl rfl rfl rfl rfl rfl
  have h2 := h1.next ek 2 H1 P1 C1 F1 G1 v2 rfl rfl rfl rfl rfl rfl rfl rfl
  have h3 := h2.next ek 3 H2 P2 C2 F2 G2 v3 rfl rfl rfl rfl rfl rfl rfl rfl
  have h4 := h3.next ek 4 H3 P3 C3 F3 G3 v4 rfl rfl rfl rfl rfl rfl rfl rfl
  have h5 := h4.next ek 5 H4 P4 C4 F4 G4 v5 rfl rfl rfl rfl rfl rfl rfl rfl
  have h6 := h5.next ek 6 H5 P5 C5 F5 G5 v6 rfl rfl rfl rfl rfl rfl rfl rfl
  … (113 more lines like those above)
  have h120 := h119.next ek 120 H119 P119 C119 F119 G119 v120 rfl rfl rfl rfl rfl rfl rfl rfl
  exact ⟨EH', vv, v120, rfl, h120, rfl⟩

def lamDigits (j : ℕ) : ℕ :=
  (if j < 162 then (if j < 81 then (if j < 40 then (if j < 20 then (if j < 10 then (if j < 5 then (if j < 2 the… (a table of numbers)

lemma lam_digits (j) : Numerics.lamDigit j = lamDigits j := by simp only [Numerics.lamDigit, lamDigits, Nat.cast_ite, Nat.cast_ofNat, Nat.cast_zero, Nat.cast_one]

lemma allFacts (F : Facts) : LongFacts := longFacts F fun h => absurd h (by decide)

lemma exact_parts : ExactParts 169 16 909 500 680 326331506790 := by
  unfold ExactParts Numerics.angle Numerics.freq Numerics.magn Numerics.gfac Numerics.radius Numerics.width; /-> ⊢ 0 < 16 ∧ 0 < 500 ∧ 0 < 680 ∧ ↑169 / ↑16 = (↑3 + 2) ^ 2 * (0.25 ^ 2 + 1.2 ^ 2 / 4) ∧ ↑909 / ↑500 = 1.2 / 2 * ↑3 + 3e-2 * 1.2 / 2 * ↑(3 % 2) ∧ 680 = ↑680 ∧ 326331506790 = ↑326331506790 -/ norm_num
end Dot

theorem main : Facts → Claim (1.742406200892979778138089…(663408 characters)) ∧ ¬Claim (1.742406200892979778138089…(663408 characters)) :=
  Dot.decimal_bounds _ _ _ Dot.allFacts Dot.unrolled Dot.lam_digits Dot.exact_parts (by decide +kernel)
```
